# Energy of BH₃³⁺ in a planar arrangement: bounds proved in Lean

## Problem

I want rigorous lower and upper bounds on the ground-state energy of BH₃³⁺ in a planar arrangement, in hartree. It has 5 electrons, whose total spin is free. The Hamiltonian is the nonrelativistic Coulomb one, with fixed point nuclei, and the energy includes their repulsion. The Lean file below gives their positions in bohr.

## Result

The exact value is between -43.42308 and -24.06925. The bounds differ by 45% of the size of the lower one.

## The claim in Lean 4

```lean
import Mathlib

open MeasureTheory

abbrev Space := EuclideanSpace ℝ (Fin 3)

/-- `N` quantum particles: their masses, their potential energy, and a condition on their wave function. -/
structure Particles (N : ℕ) where
  mass : Fin N → ℝ
  potential : (Fin N → Space) → ℝ
  Allowed : ((Fin N → Space) → ℝ) → Prop

def Particles.IsState {N : ℕ} (S : Particles N) (ψ : (Fin N → Space) → ℝ) : Prop :=
  ContDiff ℝ (⊤ : ℕ∞) ψ ∧ HasCompactSupport ψ ∧ S.Allowed ψ ∧ ∫ x, ψ x ^ 2 = 1

noncomputable def kinetic {N : ℕ} (mass : Fin N → ℝ) (ψ : (Fin N → Space) → ℝ)
    (x : Fin N → Space) : ℝ :=
  ∑ i, ∑ k, fderiv ℝ ψ x (Pi.single i (EuclideanSpace.single k 1)) ^ 2 / (2 * mass i)

noncomputable def Particles.energy {N : ℕ} (S : Particles N) (ψ : (Fin N → Space) → ℝ) : ℝ :=
  ∫ x, (kinetic S.mass ψ x + S.potential x * ψ x ^ 2)

noncomputable def Particles.groundEnergy {N : ℕ} (S : Particles N) : ℝ :=
  sInf (S.energy '' {ψ | S.IsState ψ})

/-- The Pauli principle for electrons, of which the first `up` have spin up and the rest spin down. -/
def Pauli {N : ℕ} (up : ℕ) (ψ : (Fin N → Space) → ℝ) : Prop :=
  ∀ i j : Fin N, i ≠ j → (i.val < up ↔ j.val < up) → ∀ x, ψ (x ∘ Equiv.swap i j) = -ψ x

/-- The Coulomb energy of electrons at `x`, among nuclei given as (charge, position). -/
noncomputable def coulomb {N : ℕ} (nuclei : List (ℝ × Space)) (x : Fin N → Space) : ℝ :=
  ∑ i, ((∑ j ∈ Finset.Iio i, 1 / ‖x i - x j‖) - (nuclei.map fun n => n.1 / ‖x i - n.2‖).sum)

/-- The Coulomb repulsion of the nuclei, with each pair counted once. -/
noncomputable def nuclearRepulsion : List (ℝ × Space) → ℝ
  | [] => 0
  | n :: rest => (rest.map fun m => n.1 * m.1 / ‖n.2 - m.2‖).sum + nuclearRepulsion rest

/-- `N` electrons, `up` of them with spin up, among fixed nuclei. -/
noncomputable def molecule (N up : ℕ) (nuclei : List (ℝ × Space)) : Particles N where
  mass _ := 1
  potential x := coulomb nuclei x + nuclearRepulsion nuclei
  Allowed := Pauli up

/-- The same particles, with a further condition on their wave function. -/
def Particles.restrict {N : ℕ} (S : Particles N) (P : ((Fin N → Space) → ℝ) → Prop) : Particles N :=
  { S with Allowed := fun ψ => S.Allowed ψ ∧ P ψ }

/-- The same particles, with `V` added to their potential energy. -/
def Particles.perturb {N : ℕ} (S : Particles N) (V : (Fin N → Space) → ℝ) : Particles N :=
  { S with potential := fun x => S.potential x + V x }

/-- The energy levels, by the min-max principle. They are counted from 0, with multiplicity. -/
noncomputable def Particles.level {N : ℕ} (S : Particles N) (k : ℕ) : ℝ :=
  sInf {E | ∃ ψ : Fin (k + 1) → (Fin N → Space) → ℝ, ∀ c : Fin (k + 1) → ℝ, ∑ a, c a ^ 2 = 1 →
    S.IsState (∑ a, c a • ψ a) ∧ S.energy (∑ a, c a • ψ a) ≤ E}

noncomputable def mean {N : ℕ} (f ψ : (Fin N → Space) → ℝ) : ℝ :=
  ∫ x, f x * ψ x ^ 2

/-- The value of `A` in the ground state, or its least value if there are several: the lower limit of
`A ψ` as the energy of `ψ` tends to the lowest. -/
noncomputable def Particles.groundValue {N : ℕ} (S : Particles N) (A : ((Fin N → Space) → ℝ) → ℝ) : ℝ :=
  sSup {a | ∃ ε > 0, ∀ ψ, S.IsState ψ → S.energy ψ ≤ S.groundEnergy + ε → a ≤ A ψ}

noncomputable def nuclei : List (ℝ × Space) :=
  [(5, !₂[0.286, 0.973, 0]), (1, !₂[-1.444, 0.214, 0]), (1, !₂[-0.65, -1.747, 0]),
   (1, !₂[0.665, -3.333, 0])]

noncomputable def quantity : ℝ :=
  (molecule 5 3 nuclei).groundEnergy

def Claim (bound : ℝ) : Prop :=
  bound ≤ quantity
```

## Numerical facts

These assertions were checked in ball arithmetic. The proof assumes them, as the proposition `Facts` about exact real numbers, with their definitions in the namespace `Numerics`. A body of `...` stands for an array in the certificate.

```python
def al(i:Nat)->Real: ...
def ce(i:Nat,k:Nat)->Real: ...
def co(a:Nat,i:Nat)->Real: ...
def pp(i:Nat,j:Nat)->Real:
    return al(i)+al(j)
@table(46,46,3)
def pc(i:Nat,j:Nat,k:Nat)->Real:
    return (al(i)*ce(i,k)+al(j)*ce(j,k))/pp(i,j)
@table(46,46)
def ss(i:Nat,j:Nat)->Real:
    return exp(-(al(i)*al(j)/pp(i,j))*sum((ce(i,k)-ce(j,k))**2 for k in range(3)))*sqrt(pi/pp(i,j))**3
def bo(p:Real,d:Real)->Real:
    return 2/sqrt(pi)*sqrt(p)*boys(0,p*d)
@table(5,5)
def oS(a:Nat,b:Nat)->Real:
    return sum(co(a,i)*co(b,j)*ss(i,j) for i in range(46) for j in range(46))
@table(5,5,3)
def oT(a:Nat,b:Nat,k:Nat)->Real:
    return sum(co(a,i)*co(b,j)*(4*al(i)*al(j)*ss(i,j)*(1/(2*pp(i,j))+(pc(i,j,k)-ce(i,k))*(pc(i,j,k)-ce(j,k)))) for i in range(46) for j in range(46))
def oV(a:Nat,b:Nat,x:Real,y:Real)->Real:
    return sum(co(a,i)*co(b,j)*(ss(i,j)*bo(pp(i,j),(pc(i,j,0)-x)**2+(pc(i,j,1)-y)**2+pc(i,j,2)**2)) for i in range(46) for j in range(46))
@table(46,46,46,46)
def er(i:Nat,j:Nat,k:Nat,l:Nat)->Real:
    return ss(i,j)*ss(k,l)*bo(pp(i,j)*pp(k,l)/(pp(i,j)+pp(k,l)),sum((pc(i,j,m)-pc(k,l,m))**2 for m in range(3)))
@table(5,5,46,46)
def eh(c:Nat,d:Nat,i:Nat,j:Nat)->Real:
    return sum(co(c,k)*co(d,l)*er(i,j,k,l) for k in range(46) for l in range(46))
@table(5,5,5,5)
def oE(a:Nat,b:Nat,c:Nat,d:Nat)->Real:
    return sum(co(a,i)*co(b,j)*eh(c,d,i,j) for i in range(46) for j in range(46))
def ob(t:Nat,k:Nat)->Nat:
    return (t+k*(1+t//3%2))%3 if k<3 else 3+(k+t//6)%2
def sg(t:Nat)->Real:
    return (-1)**(t//3+t//6)
def nu(s:Nat,t:Nat,i:Nat)->Real:
    a=ob(s,i)
    b=ob(t,i)
    return 5*oV(a,b,0.286,0.973)+oV(a,b,-1.444,0.214)+oV(a,b,-0.65,-1.747)+oV(a,b,0.665,-3.333)
def rs(s:Nat,t:Nat,i:Nat)->Real:
    return prod(1 if k==i else oS(ob(s,k),ob(t,k)) for k in range(5))
def tT(i:Nat,k:Nat)->Real:
    return sum(sg(s)*sg(t)*(oT(ob(s,i),ob(t,i),k)*rs(s,t,i)) for s in range(12) for t in range(12))
def tV(i:Nat)->Real:
    return sum(sg(s)*sg(t)*(nu(s,t,i)*rs(s,t,i)) for s in range(12) for t in range(12))
def tE(i:Nat,j:Nat)->Real:
    return sum(sg(s)*sg(t)*(oE(ob(s,i),ob(t,i),ob(s,j),ob(t,j))*prod(1 if k==i or k==j else oS(ob(s,k),ob(t,k)) for k in range(5))) for s in range(12) for t in range(12))
tS=sum(sg(s)*sg(t)*prod(oS(ob(s,k),ob(t,k)) for k in range(5)) for s in range(12) for t in range(12))
en=sum(tT(i,k)/2 for i in range(5) for k in range(3))+sum(sum(tE(i,j) if j<i else 0 for j in range(5))-tV(i) for i in range(5))
assert all(0<al(i) for i in range(46))
assert 0<tS
assert en/tS < -30.81119
def cf(k:Nat)->Real:
    return 2.1576850000 if k==0 else -4.8629350000 if k==1 else 1.7084750000 if k==2 else 12.8992000000 if k==3 else 2.8974650000 if k==4 else -27.6922850000 if k==5 else -14.8236850000 if k==6 else 29.9850650000 if k==7 else 20.5962700000 if k==8 else -12.7078150000 if k==9 else -9.9149800000 if k==10 else 0.0000000000 if k==11 else 0
def cd(k:Nat)->Real:
    return -2.4314675000 if k==0 else 6.5714100000 if k==1 else 13.5003825000 if k==2 else -31.1941950000 if k==3 else -61.4717725000 if k==4 else 99.7853000000 if k==5 else 124.6591250000 if k==6 else -171.9814300000 if k==7 else -117.0076000000 if k==8 else 147.1805150000 if k==9 else 41.9646325000 if k==10 else -49.5749000000 if k==11 else 0
def cl(k:Nat)->Real:
    return -4.0580487500 if k==0 else 4.1074000000 if k==1 else 12.4999062500 if k==2 else -10.1560875000 if k==3 else -46.1786312500 if k==4 else 34.7456450000 if k==5 else 90.3451675000 if k==6 else -69.1975700000 if k==7 else -84.6857400000 if k==8 else 66.4681125000 if k==9 else 30.8972962500 if k==10 else -24.7874500000 if k==11 else 0
def uu(r:Real)->Real:
    return 1/sqrt(1+8.16*r**2)
def rr(i:Nat)->Real:
    return i/(10000000-real(i))
df=sum(abs(cf(k))*(0.0000002*k) for k in range(12))
def pf(z:Real)->Real:
    return sum(cf(k)*z**k for k in range(12))
dl=sum(abs(cl(k))*(0.0000002*k) for k in range(12))
def pl(z:Real)->Real:
    return sum(cl(k)*z**k for k in range(12))
def pr(r:Real,f:Real)->Real:
    return (1/(1.889-r) if r<0.88001 else 1.84+f*min(1,4*(r-0.88)**2))+1/(2.876-r)+1/(4.322-r) if r<1.87001 else 3.84+f
A=5.4-46.656/32.64
B=46.656/8.16
def um(a:Real,b:Real)->Real:
    return A*(3.317*a-3.317**2/10)+B*(0.23*(a**3-b/2)-0.23**2/10)-2.7*b**2
def fm(i:Nat)->Real:
    return abs(pf(i/5000000-1))+df
assert all(-10.033 <= pl(i/5000000-1)-dl-fm(i)**2/2-(pr(rr(i+1),fm(i)) if i+1<10000000 else 3.84+fm(i))+um(uu(rr(i+1)) if i+1<10000000 else 0,uu(rr(i))) for i in range(10000000))
```

The certificate's arrays, by value or by size: al: 46; ce: 46 × 3; co: 5 × 46.

## Proof

Comments that start with `-->` or `/->` are Lean's own output: what is new in the first goal and its hypotheses before the next tactic, apart from very long entries. In them, … is a subterm that hasn't changed since that goal or hypothesis was last shown.

```lean
noncomputable section
open Numerics Real Filter Topology
abbrev X := Fin 5 → Space
section
variable {α β : Type} [MeasureSpace α] [MeasureSpace β] {f g : α → ℝ} {a b : ℝ}
structure H (f : α → ℝ) (a : ℝ) : Prop where
  i : Integrable f
  e : ∫ x, f x = a
lemma H.c (h : H f a) (e : ∀ x, g x = f x) (v : b=a) : H g b := by rwa [funext e,v]
lemma H.add (h : H f a) (k : H g b) : H (fun x => f x+g x) (a+b) := ⟨h.i.add k.i,by rw [integral_add h.i k.i,h.e,k.e]⟩
lemma H.sub (h : H f a) (k : H g b) : H (fun x => f x-g x) (a-b) := ⟨h.i.sub k.i,by rw [integral_sub h.i k.i,h.e,k.e]⟩
lemma H.m (h : H f a) (c : ℝ) : H (fun x => c*f x) (c*a) := ⟨h.i.const_mul c,by rw [integral_const_mul,h.e]⟩
lemma Hs {ι : Type} (s : Finset ι) {f : ι → α → ℝ} {a : ι → ℝ} (h : ∀ i ∈ s, H (f i) (a i)) : H (fun x => ∑ i ∈ s,f i x) (∑ i ∈ s,a i) :=
  ⟨integrable_finset_sum _ fun i m => (h i m).i,by rw [integral_finset_sum _ fun i m => (h i m).i];/-> ⊢ ∑ i ∈ s, ∫ (a : α), f i a = ∑ i ∈ s, a i -/ exact Finset.sum_congr rfl fun i m => (h i m).e⟩
lemma Hb (n : ℕ) (c d : ℕ → ℝ) (f g : ℕ → α → ℝ) (w : α → ℝ) {v : ℕ → ℕ → ℝ} (h : ∀ i<n,∀ j<n,H (fun x => f i x*g j x*w x) (v i j)) :
 H (fun x => (∑ i ∈ .range n,c i*f i x)*(∑ i ∈ .range n,d i*g i x)*w x) (∑ i ∈ .range n,∑ j ∈ .range n,c i*d j*v i j) := by
  refine (Hs _ fun i a => Hs _ fun j b => (h i (Finset.mem_range.1 a) j (Finset.mem_range.1 b)).m (c i*d j)).c (fun x => ?_) rfl
  --> x : α  ⊢ … = ∑ i ∈ Finset.range n, ∑ i_1 ∈ Finset.range n, c i * d i_1 * (f i x * g i_1 x * w x)
  rw [Finset.sum_mul_sum];simp only [Finset.sum_mul]
  --> ⊢ ∑ x_1 ∈ Finset.range n, ∑ i ∈ Finset.range n, c x_1 * f x_1 x * (d i * g i x) * w x = …
  exact Finset.sum_congr rfl fun _ _ => Finset.sum_congr rfl fun _ _ => by ring
lemma H.t (h : H f a) (e : β ≃ᵐ α) (m : MeasurePreserving e) : H (fun x => f (e x)) a :=
  ⟨m.integrable_comp_of_integrable h.i,by rw [m.integral_comp',h.e]⟩
lemma Hp [SigmaFinite (volume : Measure α)] {n : ℕ} {f : Fin n → α → ℝ} {a : Fin n → ℝ} (h : ∀ i,H (f i) (a i)) : H (fun x : Fin n → α => ∏ i,f i (x i)) (∏ i,a i) :=
  ⟨Integrable.fintype_prod fun i => (h i).i,by rw [integral_fintype_prod_volume_eq_prod];/-> ⊢ ∏ i, ∫ (x : α), f i x = ∏ i, a i -/ simp only [(h _).e]⟩
variable [SigmaFinite (volume : Measure α)] [SigmaFinite (volume : Measure β)]
lemma H.p {g : β → ℝ} (h : H f a) (k : H g b) : H (fun x : α×β => f x.1*g x.2) (a*b) :=
  ⟨h.i.mul_prod k.i,by rw [← h.e,← k.e];/-> ⊢ ∫ (x : α × β), f x.1 * g x.2 = (∫ (x : α), f x) * ∫ (x : β), g x -/ exact integral_prod_mul f g⟩
lemma Hf {F : α×β → ℝ} (m : Measurable F) (p : ∀ x,0≤F x) (h : ∀ x,H (fun y => F (x,y)) (f x)) (k : H f a) : H F a := by
  have i : Integrable F (volume.prod volume) := (integrable_prod_iff m.aestronglyMeasurable).2 ⟨.of_forall fun x => (h x).i,by simpa only [norm_of_nonneg (p _),(h _).e] using k.i⟩
  exact ⟨i,(integral_prod F i).trans (by simp only [(h _).e,k.e])⟩
lemma Hn (h : ∫ x,f x=a) (p : a≠0) : H f a := ⟨.of_integral_ne_zero (h ▸ p),h⟩
def ke (p D u : ℝ) := √(p/(p+u))^3*exp (-(p*u/(p+u))*D)
lemma kb {p : ℝ} (hp : 0<p) (D : ℝ) : ∫ t in Set.Ioi (0:ℝ),ke p D (t^2) = √p*boys 0 (p*D) := by
  have d (t : ℝ) : HasDerivAt (fun t => t/√(p+t^2)) (p/√(p+t^2)^3) t := by
    have q : 0<p+t^2 := by positivity
    refine ((hasDerivAt_id' t).div (((hasDerivAt_pow 2 t).const_add p).sqrt q.ne') (by positivity)).congr_deriv ?_
    --> ⊢ (1 * √(p + t ^ 2) - t * (↑2 * t ^ (2 - 1) / (2 * √(p + t ^ 2)))) / √(p + t ^ 2) ^ 2 = p / √(p + t ^ 2) ^ 3
    have := sq_sqrt q.le
    --> this : √(p + t ^ 2) ^ 2 = p + t ^ 2
    norm_num;field_simp;/-> ⊢ √(p + t ^ 2) ^ 2 - t ^ 2 = p -/ linarith
  have im : (fun t => t/√(p+t^2)) '' Set.Ioi 0=Set.Ioo 0 1 := by
    ext s;constructor
    --> s : ℝ  ⊢ s ∈ (fun t => t / √(p + t ^ 2)) '' Set.Ioi 0 → s ∈ Set.Ioo 0 1
    · rintro ⟨t,(h : 0<t),rfl⟩
      --> t : ℝ;  h : 0 < t  ⊢ (fun t => t / √(p + t ^ 2)) t ∈ Set.Ioo 0 1
      exact ⟨by positivity,(div_lt_one (by positivity)).2 (lt_sqrt_of_sq_lt (by linarith))⟩
    --> s : ℝ  ⊢ s ∈ Set.Ioo 0 1 → s ∈ (fun t => t / √(p + t ^ 2)) '' Set.Ioi 0
    · rintro ⟨a,b⟩
      --> a : 0 < s;  b : s < 1
      have q : 0<1-s^2 := by nlinarith
      refine ⟨s*√(p/(1-s^2)),Set.mem_Ioi.2 (by positivity),?_⟩
      --> ⊢ (fun t => t / √(p + t ^ 2)) (s * √(p / (1 - s ^ 2))) = s
      have : p+(s*√(p/(1-s^2)))^2=p/(1-s^2) := by rw [mul_pow,sq_sqrt (by positivity)];field_simp;/-> ⊢ 1 - s ^ 2 + s ^ 2 = 1 -/ ring
      simp only [this];/-> ⊢ s * √(p / (1 - s ^ 2)) / √(p / (1 - s ^ 2)) = s -/ field_simp
  rw [boys,intervalIntegral.integral_of_le zero_le_one,integral_Ioc_eq_integral_Ioo,← im,integral_image_eq_integral_abs_deriv_smul measurableSet_Ioi (fun t _ => (d t).hasDerivWithinAt) (strictMono_of_hasDerivAt_pos d fun t => by positivity).injective.injOn,← integral_const_mul]
  --> ⊢ … = ∫ (a : ℝ) in Set.Ioi 0, √p * |p / √(p + a ^ 2) ^ 3| • ((a / √(p + a ^ 2)) ^ (2 * 0) * rexp (-(p * D) * (a / √(p + a ^ 2)) ^ 2))
  congr 1;ext t
  --> t : ℝ
  --> ⊢ ke p D (t ^ 2) = √p * |p / √(p + t ^ 2) ^ 3| • ((t / √(p + t ^ 2)) ^ (2 * 0) * rexp (-(p * D) * (t / √(p + t ^ 2)) ^ 2))
  rw [abs_of_pos (by positivity),div_pow t _ 2,sq_sqrt (by positivity),ke,sqrt_div hp.le,div_pow,pow_succ √p,sq_sqrt hp.le,show -(p*D)*(t^2/(p+t^2))= -(p*t^2/(p+t^2))*D by ring]
  --> ⊢ p * √p / √(p + t ^ 2) ^ 3 * rexp (-(p * t ^ 2 / (p + t ^ 2)) * D) = √p * (p / √(p + t ^ 2) ^ 3) • ((t / √(p + t ^ 2)) ^ (2 * 0) * rexp (-(p * t ^ 2 / (p + t ^ 2)) * D))
  simp only [smul_eq_mul];/-> ⊢ … = √p * (p / √(p + t ^ 2) ^ 3 * …) -/ ring
lemma Hc {p D : ℝ} (hp : 0<p) (hD : 0≤D) (mf : Measurable f) (mg : Measurable g) (f0 : ∀ x,0≤f x) (g0 : ∀ x,0≤g x) (h : ∀ u,0≤u → H (fun x => f x*exp (-u*g x^2)) (a*ke p D u)) : H (fun x => f x*(g x)⁻¹) (a*bo p D) := by
  let μ := volume.restrict (Set.Ioi (0:ℝ))
  have b : 0<boys 0 (p*D) := intervalIntegral.intervalIntegral_pos_of_pos (Continuous.intervalIntegrable (by fun_prop) _ _) (fun x => by simp [exp_pos]) one_pos
  have k : Integrable (fun t => ke p D (t^2)) μ := .of_integral_ne_zero (by rw [kb hp];/-> ⊢ √p * boys 0 (p * D) ≠ 0 -/ positivity)
  have h := fun t : ℝ => h _ (sq_nonneg t)
  --> h : ∀ (t : ℝ), H (fun x => f x * rexp (-t ^ 2 * g x ^ 2)) (a * ke p D (t ^ 2))
  have i : Integrable (fun z : ℝ×α => f z.2*exp (-z.1^2*g z.2^2)) (μ.prod volume) := (integrable_prod_iff (Measurable.aestronglyMeasurable (by fun_prop))).2 ⟨.of_forall fun t => (h t).i,by simpa only [norm_of_nonneg (mul_nonneg (f0 _) (exp_nonneg _)),(h _).e] using k.const_mul a⟩
  have j : H _ _ := ⟨i.integral_prod_right,(integral_prod_symm _ i).symm.trans (integral_prod _ i)⟩
  --> j : H (fun y => ∫ (x : ℝ), f (x, y).2 * rexp (-(x, y).1 ^ 2 * g (x, y).2 ^ 2) ∂μ) (∫ (x : ℝ), ∫ (y : α), f (x, y).2 * rexp (-(x, y).1 ^ 2 * g (x, y).2 ^ 2) ∂μ)
  refine (j.m (2/√π)).c (fun x => ?_) ?_
  --> x : α
  --> ⊢ f x * (g x)⁻¹ = 2 / √π * ∫ (x_1 : ℝ), f (x_1, x).2 * rexp (-(x_1, x).1 ^ 2 * g (x_1, x).2 ^ 2) ∂μ
  · simp only [integral_const_mul,show ∀ t : ℝ,-t^2*g x^2= -(g x^2)*t^2 from fun t => by ring]
    --> ⊢ f x * (g x)⁻¹ = 2 / √π * (f x * ∫ (a : ℝ), rexp (-g x ^ 2 * a ^ 2) ∂μ)
    rw [integral_gaussian_Ioi,sqrt_div pi_pos.le,sqrt_sq (g0 x)];/-> ⊢ f x * (g x)⁻¹ = 2 / √π * (f x * (√π / g x / 2)) -/ field_simp
  --> ⊢ a * bo p D = 2 / √π * ∫ (x : ℝ), ∫ (y : α), f (x, y).2 * rexp (-(x, y).1 ^ 2 * g (x, y).2 ^ 2) ∂μ
  · simp only [(h _).e,integral_const_mul];rw [kb hp,bo];/-> ⊢ a * (2 / √π * √p * boys 0 (p * D)) = 2 / √π * (a * (√p * boys 0 (p * D))) -/ ring
end
def G (p : ℝ) (A x : Space) := exp (-p*‖x-A‖^2)
lemma ns (x : Space) : ‖x‖^2=x 0^2+x 1^2+x 2^2 := by simp [EuclideanSpace.norm_sq_eq,Fin.sum_univ_three]
lemma g1 {p : ℝ} (h : 0<p) : H (fun x : ℝ => exp (-p*x^2)) √(π/p) := ⟨integrable_exp_neg_mul_sq h,integral_gaussian p⟩
lemma g2 {p : ℝ} (h : 0<p) (a b : ℝ) : H (fun x : ℝ => (x+a)*(x+b)*exp (-p*x^2)) ((1/(2*p)+a*b)*√(π/p)) := by
  have i0 := (g1 h).i
  --> i0 : Integrable (fun x => rexp (-p * x ^ 2)) volume
  have i1 := integrable_mul_exp_neg_mul_sq h
  --> i1 : Integrable (fun x => x * rexp (-p * x ^ 2)) volume
  have i2 : Integrable fun x : ℝ => x^2*exp (-p*x^2) := by simpa using integrable_rpow_mul_exp_neg_mul_sq h (s:=2) (by norm_num)
  have i := i0.sub ((i2.add (i1.const_mul (a+b))).const_mul (2*p))
  --> i : Integrable ((fun x => rexp (-p * x ^ 2)) - fun x => 2 * p * ((fun x => x ^ 2 * rexp (-p * x ^ 2)) + fun x => (a + b) * (x * rexp (-p * x ^ 2))) x) volume
  have z := H.mk i (integral_eq_zero_of_hasDerivAt_of_integrable (fun x => by
    --> x : ℝ
    --> ⊢ HasDerivAt ((fun x => x * rexp (-p * x ^ 2)) + fun x => (a + b) * rexp (-p * x ^ 2)) (((fun x => rexp (-p * x ^ 2)) - fun x => 2 * p * ((fun x => x ^ 2 * rexp (-p * x ^ 2)) + fun x => (a + b) * (x * rexp (-p * x ^ 2))) x) x) x
    have d := ((hasDerivAt_pow 2 x).const_mul (-p)).exp
    --> d : HasDerivAt (fun x => rexp (-p * x ^ 2)) (rexp (-p * x ^ 2) * (-p * (↑2 * x ^ (2 - 1)))) x
    exact (((hasDerivAt_id' x).mul d).add (d.const_mul (a+b))).congr_deriv (by simp;ring)) i (i1.add (i0.const_mul (a+b))))
  --> z : H ((fun x => rexp (-p * x ^ 2)) - fun x => 2 * p * ((fun x => x ^ 2 * rexp (-p * x ^ 2)) + fun x => (a + b) * (x * rexp (-p * x ^ 2))) x) 0
  exact (((g1 h).m (1/(2*p)+a*b)).sub (z.m (1/(2*p)))).c (fun x => by simp;field_simp;ring) (by ring)
lemma H3 {f : Fin 3 → ℝ → ℝ} {a : Fin 3 → ℝ} (h : ∀ i,H (f i) (a i)) (A : Space) : H (fun x : Space => ∏ i,f i (x i-A i)) (∏ i,a i) := by
  have k : H (fun x : Space => ∏ i,f i (x i)) _ := (Hp h).t (MeasurableEquiv.toLp 2 _).symm (PiLp.volume_preserving_ofLp _)
  --> k : H (fun x => ∏ i, f i (x.ofLp i)) (∏ i, a i)
  exact ⟨k.i.comp_sub_right A,(integral_sub_right_eq_self _ A).trans k.e⟩
lemma G0 {p : ℝ} (h : 0<p) (A : Space) : H (G p A) (√(π/p)^3) :=
  (H3 (fun _ => g1 h) A).c (fun x => by simp [G,ns,Fin.prod_univ_three,mul_add,exp_add]) (by simp only [Fin.prod_const])
lemma G2 {p : ℝ} (h : 0<p) (A : Space) (a b : ℝ) (k : Fin 3) : H (fun x : Space => (x k-A k+a)*(x k-A k+b)*G p A x) ((1/(2*p)+a*b)*√(π/p)^3) := by
  have q (i : Fin 3) : H (fun x : ℝ => (if i=k then (x+a)*(x+b) else 1)*exp (-p*x^2)) ((if i=k then 1/(2*p)+a*b else 1)*√(π/p)) := by
    split_ifs;/-> h✝ : i = k  ⊢ H (fun x => (x + a) * (x + b) * rexp (-p * x ^ 2)) ((1 / (2 * p) + a * b) * √(π / p)) -/ exacts [g2 h a b,(g1 h).m 1]
  refine (H3 q A).c (fun x => ?_) ?_ <;> simp only [Finset.prod_mul_distrib,Finset.prod_ite_eq',Finset.mem_univ,if_true,Fin.prod_const]
  --> x : Space
  --> ⊢ … = (x.ofLp k - A.ofLp k + a) * (x.ofLp k - A.ofLp k + b) * ∏ x_1, rexp (-p * (x.ofLp x_1 - A.ofLp x_1) ^ 2)
  congr 1;/-> ⊢ G p A x = ∏ x_1, rexp (-p * (x.ofLp x_1 - A.ofLp x_1) ^ 2) -/ simp [G,ns,Fin.prod_univ_three,mul_add,exp_add]
lemma GG {p q : ℝ} (h : 0<p+q) (A B x : Space) : G p A x*G q B x=exp (-(p*q/(p+q))*‖A-B‖^2)*G (p+q) ((p+q)⁻¹ • (p • A+q • B)) x := by
  simp only [G,← exp_add,ns];congr 1;simp;field_simp;ring
lemma Gk {p u : ℝ} (h : 0<p) (k : 0≤u) (A B : Space) : H (fun x => G p A x*G u B x) (√(π/p)^3*ke p (‖A-B‖^2) u) := by
  have q : 0<p+u := by positivity
  refine ((G0 q _).m _).c (GG q A B) ?_
  --> ⊢ √(π / p) ^ 3 * ke p (‖A - B‖ ^ 2) u = rexp (-(p * u / (p + u)) * ‖A - B‖ ^ 2) * √(π / (p + u)) ^ 3
  rw [ke,← mul_assoc,← mul_pow,← sqrt_mul (by positivity),div_mul_div_cancel₀ h.ne',mul_comm]
lemma GV {p : ℝ} (h : 0<p) (A B : Space) : H (fun x => G p A x*‖x-B‖⁻¹) (√(π/p)^3*bo p (‖A-B‖^2)) :=
  Hc h (sq_nonneg _) (by unfold G;fun_prop) (by fun_prop) (fun _ => exp_nonneg _) (fun _ => norm_nonneg _) fun u k => Gk h k A B
lemma GE' {p q : ℝ} (h : 0<p) (k : 0<q) (A B : Space) : H (fun x : Space×Space => G p A x.1*G q B x.2*‖x.1-x.2‖⁻¹) (√(π/p)^3*√(π/q)^3*bo (p*q/(p+q)) (‖A-B‖^2)) := by
  refine Hc (by positivity) (sq_nonneg _) (by unfold G;fun_prop) (by fun_prop) (fun _ => by unfold G;positivity) (fun _ => norm_nonneg _) fun u v => ?_
  --> u : ℝ;  v : 0 ≤ u
  --> ⊢ H (fun x => G p A x.1 * G q B x.2 * rexp (-u * ‖x.1 - x.2‖ ^ 2)) (√(π / p) ^ 3 * √(π / q) ^ 3 * ke (p * q / (p + q)) (‖A - B‖ ^ 2) u)
  refine (Hf (F:=fun x : Space×Space => G p A x.1*G q B x.2*exp (-u*‖x.1-x.2‖^2)) (by unfold G;fun_prop) (fun _ => by unfold G;positivity) (fun x => ?_) ((Gk h (u:=q*u/(q+u)) (by positivity) A B).m (√(π/q)^3*√(q/(q+u))^3))).c (fun _ => rfl) ?_
  --> x : Space
  --> ⊢ H (fun y => G p A (x, y).1 * G q B (x, y).2 * rexp (-u * ‖(x, y).1 - (x, y).2‖ ^ 2)) (√(π / q) ^ 3 * √(q / (q + u)) ^ 3 * (G p A x * G (q * u / (q + u)) B x))
  · refine ((Gk k v B x).m (G p A x)).c (fun y => ?_) ?_
    --> y : Space
    --> ⊢ G p A (x, y).1 * G q B (x, y).2 * rexp (-u * ‖(x, y).1 - (x, y).2‖ ^ 2) = G p A x * (G q B y * G u x y)
    · simp only [G,norm_sub_rev x y];/-> ⊢ rexp (-p * ‖x - A‖ ^ 2) * rexp (-q * ‖y - B‖ ^ 2) * rexp (-u * ‖y - x‖ ^ 2) = rexp (-p * ‖x - A‖ ^ 2) * (rexp (-q * ‖y - B‖ ^ 2) * rexp (-u * ‖y - x‖ ^ 2)) -/ ring
    --> ⊢ √(π / q) ^ 3 * √(q / (q + u)) ^ 3 * (G p A x * G (q * u / (q + u)) B x) = G p A x * (√(π / q) ^ 3 * ke q (‖B - x‖ ^ 2) u)
    · simp only [G,ke,norm_sub_rev B x];/-> ⊢ √(π / q) ^ 3 * √(q / (q + u)) ^ 3 * (rexp (-p * ‖x - A‖ ^ 2) * rexp (-(q * u / (q + u)) * ‖x - B‖ ^ 2)) = rexp (-p * ‖x - A‖ ^ 2) * (√(π / q) ^ 3 * (√(q / (q + u)) ^ 3 * rexp (-(q * u / (q + u)) * ‖x - B‖ ^ 2))) -/ ring
  --> ⊢ √(π / p) ^ 3 * √(π / q) ^ 3 * … = √(π / q) ^ 3 * √(q / (q + u)) ^ 3 * (√(π / p) ^ 3 * ke p (‖A - B‖ ^ 2) (q * u / (q + u)))
  · unfold ke
    --> ⊢ √(π / p) ^ 3 * √(π / q) ^ 3 * (√(p * q / (p + q) / (p * q / (p + q) + u)) ^ 3 * rexp (-(p * q / (p + q) * u / (p * q / (p + q) + u)) * ‖A - B‖ ^ 2)) = √(π / q) ^ 3 * √(q / (q + u)) ^ 3 * (√(π / p) ^ 3 * (√(p / (p + q * u / (q + u))) ^ 3 * rexp (-(p * (q * u / (q + u)) / (p + q * u / (q + u))) * ‖A - B‖ ^ 2)))
    rw [show p*q/(p+q)/(p*q/(p+q)+u)=q/(q+u)*(p/(p+q*u/(q+u))) by field_simp;ring,show p*q/(p+q)*u/(p*q/(p+q)+u)=p*(q*u/(q+u))/(p+q*u/(q+u)) by field_simp;ring,sqrt_mul (by positivity)];/-> ⊢ √(π / p) ^ 3 * √(π / q) ^ 3 * ((√(q / (q + u)) * √(p / (p + q * u / (q + u)))) ^ 3 * …) = √(π / q) ^ 3 * √(q / (q + u)) ^ 3 * (√(π / p) ^ 3 * (√(p / (p + q * u / (q + u))) ^ 3 * rexp (-(p * (q * u / (q + u)) / (p + q * u / (q + u))) * ‖A - B‖ ^ 2))) -/ ring
def CC (i : ℕ) : Space := WithLp.toLp 2 fun k => ce i k
def PC (i j : ℕ) : Space := WithLp.toLp 2 fun k => pc i j k
def ga (i : ℕ) := G (al i) (CC i)
def orb (a : ℕ) (x : Space) := ∑ i ∈ .range 46,co a i*ga i x
def dg (k : Fin 3) (i : ℕ) (x : Space) := -2*al i*(x k-ce i k)*ga i x
def dor (k : Fin 3) (a : ℕ) (x : Space) := ∑ i ∈ .range 46,co a i*dg k i x
abbrev Po := ∀ i<46,0<al i
lemma gg (h : Po) {i j} (a : i<46) (b : j<46) : ∃ c,0<pp i j ∧ ss i j=c*√(π/pp i j)^3 ∧ ∀ x,ga i x*ga j x=c*G (pp i j) (PC i j) x := by
  have p := add_pos (h i a) (h j b)
  --> p : 0 < al i + al j
  refine ⟨_,p,rfl,fun x => ?_⟩
  --> x : Space
  --> ⊢ ga i x * ga j x = rexp (-(al i * al j / pp i j) * ∑ k ∈ Finset.range 3, (ce i k - ce j k) ^ 2) * G (pp i j) (PC i j) x
  rw [ga,ga,GG p];congr 2
  --> ⊢ -(al i * al j / (al i + al j)) * ‖CC i - CC j‖ ^ 2 = -(al i * al j / pp i j) * …
  · simp [ns,CC,pp,Finset.sum_range_succ]
  --> ⊢ (al i + al j)⁻¹ • (al i • CC i + al j • CC j) = PC i j
  · ext k;simp [CC,PC,pc,pp];/-> k : Fin 3  ⊢ (al i + al j)⁻¹ * (al i * ce i ↑k) + (al i + al j)⁻¹ * (al j * ce j ↑k) = (al i * ce i ↑k + al j * ce j ↑k) / (al i + al j) -/ ring
lemma OS (h : Po) (a b) : H (fun x => orb a x*orb b x) (oS a b) := by
  refine (Hb 46 (co a) (co b) ga ga (fun _ => 1) (v:=ss) fun i u j v => ?_).c (fun _ => (mul_one _).symm) rfl
  --> i : ℕ;  u : i < 46;  j : ℕ;  v : j < 46  ⊢ H (fun x => ga i x * ga j x * 1) (ss i j)
  obtain ⟨c,p,s,e⟩ := gg h u v
  --> c : ℝ;  p : 0 < pp i j;  s : ss i j = c * √(π / pp i j) ^ 3
  --> e : ∀ (x : Space), ga i x * ga j x = c * G (pp i j) (PC i j) x
  exact ((G0 p (PC i j)).m c).c (by simp [e]) s
lemma OT (h : Po) (a b k) : H (fun x => dor k a x*dor k b x) (oT a b k) := by
  refine H.c (Hb 46 (co a) (co b) (dg k) (dg k) (fun _ => 1) fun i u j v => ?_) (fun _ => (mul_one _).symm) (oT.eq_1 ..)
  --> i : ℕ;  u : i < 46;  j : ℕ;  v : j < 46
  --> ⊢ H (fun x => dg k i x * dg k j x * 1) (4 * al i * al j * ss i j * (1 / (2 * pp i j) + (pc i j ↑k - ce i ↑k) * (pc i j ↑k - ce j ↑k)))
  obtain ⟨c,p,s,e⟩ := gg h u v
  --> c : ℝ;  p : 0 < pp i j;  s : ss i j = c * √(π / pp i j) ^ 3
  --> e : ∀ (x : Space), ga i x * ga j x = c * G (pp i j) (PC i j) x
  refine ((G2 p (PC i j) (pc i j k-ce i k) (pc i j k-ce j k) k).m (4*al i*al j*c)).c (fun x => ?_) (by rw [s];/-> ⊢ 4 * al i * al j * (c * √(π / pp i j) ^ 3) * … = 4 * al i * al j * c * ((1 / (2 * pp i j) + (pc i j ↑k - ce i ↑k) * (pc i j ↑k - ce j ↑k)) * √(π / pp i j) ^ 3) -/ ring)
  --> x : Space
  --> ⊢ dg k i x * dg k j x * 1 = 4 * al i * al j * c * ((x.ofLp k - (PC i j).ofLp k + (pc i j ↑k - ce i ↑k)) * (x.ofLp k - (PC i j).ofLp k + (pc i j ↑k - ce j ↑k)) * G (pp i j) (PC i j) x)
  rw [show PC i j k=pc i j k from rfl,dg,dg]
  --> ⊢ -2 * al i * (x.ofLp k - ce i ↑k) * ga i x * (-2 * al j * (x.ofLp k - ce j ↑k) * ga j x) * 1 = 4 * al i * al j * c * ((x.ofLp k - pc i j ↑k + (pc i j ↑k - ce i ↑k)) * (x.ofLp k - pc i j ↑k + (pc i j ↑k - ce j ↑k)) * G (pp i j) (PC i j) x)
  linear_combination 4*al i*al j*(x k-ce i k)*(x k-ce j k)*e x
lemma OV (h : Po) (a b y z) : H (fun x => orb a x*orb b x*‖x-!₂[y,z,0]‖⁻¹) (oV a b y z) := by
  refine Hb 46 _ _ ga ga _ fun i u j v => ?_
  --> i : ℕ;  u : i < 46;  j : ℕ;  v : j < 46
  --> ⊢ H (fun x => ga i x * ga j x * ‖x - !₂[y, z, 0]‖⁻¹) (ss i j * bo (pp i j) ((pc i j 0 - y) ^ 2 + (pc i j 1 - z) ^ 2 + pc i j 2 ^ 2))
  obtain ⟨c,p,s,e⟩ := gg h u v
  --> c : ℝ;  p : 0 < pp i j;  s : ss i j = c * √(π / pp i j) ^ 3
  --> e : ∀ (x : Space), ga i x * ga j x = c * G (pp i j) (PC i j) x
  exact ((GV p (PC i j) !₂[y,z,0]).m c).c (fun x => by rw [e];ring) (by simp [s,ns,PC,mul_assoc])
lemma OE (h : Po) (a b c d) : H (fun x : Space×Space => orb a x.1*orb b x.1*(orb c x.2*orb d x.2*‖x.1-x.2‖⁻¹)) (oE a b c d) := by
  refine Hb (α:=Space×Space) 46 _ _ (fun i x => ga i x.1) (fun i x => ga i x.1) _ fun i u j v => ?_
  --> i : ℕ;  u : i < 46;  j : ℕ;  v : j < 46
  --> ⊢ H (fun x => ga i x.1 * ga j x.1 * (orb c x.2 * orb d x.2 * ‖x.1 - x.2‖⁻¹)) (eh c d i j)
  refine (Hb (α:=Space×Space) 46 (co c) (co d) (fun i x => ga i x.2) (fun i x => ga i x.2) (fun x => ga i x.1*ga j x.1*‖x.1-x.2‖⁻¹) (v:=er i j) fun k w l z => ?_).c (fun x => by unfold orb;ring) rfl
  --> k : ℕ;  w : k < 46;  l : ℕ;  z : l < 46
  --> ⊢ H (fun x => ga k x.2 * ga l x.2 * (ga i x.1 * ga j x.1 * ‖x.1 - x.2‖⁻¹)) (er i j k l)
  obtain ⟨c,p,s,e⟩ := gg h u v
  --> c : ℝ;  p : 0 < pp i j;  s : ss i j = c * √(π / pp i j) ^ 3
  --> e : ∀ (x : Space), ga i x * ga j x = c * G (pp i j) (PC i j) x
  obtain ⟨d,q,t,f⟩ := gg h w z
  --> d : ℝ;  q : 0 < pp k l;  t : ss k l = d * √(π / pp k l) ^ 3
  --> f : ∀ (x : Space), ga k x * ga l x = d * G (pp k l) (PC k l) x
  refine ((GE' p q (PC i j) (PC k l)).m (c*d)).c (fun x => by rw [e,f];ring) ?_
  --> ⊢ er i j k l = c * d * (√(π / pp i j) ^ 3 * √(π / pp k l) ^ 3 * bo (pp i j * pp k l / (pp i j + pp k l)) (‖PC i j - PC k l‖ ^ 2))
  simp [er,s,t,ns,PC,Finset.sum_range_succ];/-> ⊢ c * √(π / pp i j) ^ 3 * (d * √(π / pp k l) ^ 3) * bo … ((pc i j 0 - pc k l 0) ^ 2 + (pc i j 1 - pc k l 1) ^ 2 + (pc i j 2 - pc k l 2) ^ 2) = c * d * (√(π / pp i j) ^ 3 * √(π / pp k l) ^ 3 * bo (pp i j * pp k l / (pp i j + pp k l)) ((pc i j 0 - pc k l 0) ^ 2 + (pc i j 1 - pc k l 1) ^ 2 + (pc i j 2 - pc k l 2) ^ 2)) -/ ring
lemma P1 {n} {f : Fin n → Space → ℝ} {a : Fin n → ℝ} (h : ∀ i,H (f i) (a i)) {g : Space → ℝ} {b} (k : H g b) (i : Fin n) : H (fun x : Fin n → Space => g (x i)*∏ j,if j=i then 1 else f j (x j)) (b*∏ j,if j=i then 1 else a j) := by
  have q (j) : H (fun x => (if j=i then g x else 1)*(if j=i then 1 else f j x)) ((if j=i then b else 1)*(if j=i then 1 else a j)) := by split_ifs <;> simp [h,k]
  simpa only [Finset.prod_mul_distrib,Finset.prod_ite_eq',Finset.mem_univ,if_true] using Hp q
lemma P2 {f : Fin 5 → Space → ℝ} {a : Fin 5 → ℝ} (h : ∀ i,H (f i) (a i)) {g : Space×Space → ℝ} {b} (k : H g b) (i j : Fin 5) (n : j≠i) : H (fun x : X => g (x i,x j)*∏ l,if l=i ∨ l=j then 1 else f l (x l)) (b*∏ l,if l=i ∨ l=j then 1 else a l) := by
  obtain ⟨j,rfl⟩ := Fin.exists_succAbove_eq n
  --> j : Fin 4;  n : i.succAbove j ≠ i
  --> ⊢ H (fun x => g (x i, x (i.succAbove j)) * ∏ l, if l = i ∨ l = i.succAbove j then 1 else f l (x l)) (b * ∏ l, if l = i ∨ l = i.succAbove j then 1 else a l)
  have a := (k.p (Hp fun l => h (i.succAbove (j.succAbove l)))).t MeasurableEquiv.prodAssoc.symm (volume_preserving_prodAssoc.symm _)
  --> h : ∀ (i : Fin 5), H (f i) (a✝ i)
  --> a : H (fun x => g (MeasurableEquiv.prodAssoc.symm x).1 * ∏ i_1, f (i.succAbove (j.succAbove i_1)) ((MeasurableEquiv.prodAssoc.symm x).2 i_1)) (b * ∏ i_1, a✝ (i.succAbove (j.succAbove i_1)))
  --> ⊢ H … (b * ∏ l, if l = i ∨ l = i.succAbove j then 1 else a✝ l)
  have b := a.t ((MeasurableEquiv.refl Space).prodCongr (MeasurableEquiv.piFinSuccAbove (fun _ => Space) j)) ((MeasurePreserving.id volume).prod (volume_preserving_piFinSuccAbove (fun _ => Space) j))
  --> k : H g b✝
  --> a : H (fun x => g (MeasurableEquiv.prodAssoc.symm x).1 * ∏ i_1, f (i.succAbove (j.succAbove i_1)) ((MeasurableEquiv.prodAssoc.symm x).2 i_1)) (b✝ * ∏ i_1, a✝ (i.succAbove (j.succAbove i_1)))
  --> b : H (fun x => g (MeasurableEquiv.prodAssoc.symm (((MeasurableEquiv.refl Space).prodCongr (MeasurableEquiv.piFinSuccAbove (fun x => Space) j)) x)).1 * ∏ i_1, f (i.succAbove (j.succAbove i_1)) ((MeasurableEquiv.prodAssoc.symm (((MeasurableEquiv.refl Space).prodCongr (MeasurableEquiv.piFinSuccAbove (fun x => Space) j)) x)).2 i_1)) (b✝ * ∏ i_1, a✝ (i.succAbove (j.succAbove i_1)))
  --> ⊢ H (fun x => g (x i, x (i.succAbove j)) * ∏ l, if l = i ∨ l = i.succAbove j then 1 else f l (x l)) (b✝ * ∏ l, if l = i ∨ l = i.succAbove j then 1 else a✝ l)
  refine (b.t _ (volume_preserving_piFinSuccAbove (fun _ => Space) i)).c (fun x => ?_) ?_
  --> x : Fin (4 + 1) → Space  ⊢ (long)
  all_goals rw [Fin.prod_univ_succAbove _ i,Fin.prod_univ_succAbove _ j];simp only [true_or,or_true,if_true,one_mul,Fin.succAbove_right_inj,Fin.succAbove_ne,or_self,if_false]
  rfl
def tm (t : ℕ) (x : X) := ∏ k : Fin 5,orb (ob t k) (x k)
def W (x : X) := ∑ t ∈ .range 12,sg t*tm t x
def ee (i : Fin 5) (k : Fin 3) : X := Pi.single i (EuclideanSpace.single k 1)
abbrev Sm (f : X → ℝ) := ContDiff ℝ (⊤:ℕ∞) f
lemma Ws : Sm W := by
  have hh (i : ℕ) : ContDiff ℝ (⊤:ℕ∞) (ga i) := (contDiff_const.mul ((contDiff_id.sub contDiff_const).norm_sq ℝ)).exp
  unfold Sm W tm orb;/-> ⊢ ContDiff ℝ ↑⊤ fun x => ∑ t ∈ Finset.range 12, sg t * ∏ k, ∑ i ∈ Finset.range 46, co (ob t ↑k) i * ga i (x k) -/ fun_prop
lemma ld {f} (h : Sm f) (x v : X) : HasDerivAt (fun t : ℝ => f (x+t • v)) (fderiv ℝ f x v) 0 := (h.differentiable (by simp) x).hasFDerivAt.hasLineDerivAt v
lemma dn (x : X) (i k) (c : Space) : HasDerivAt (fun t : ℝ => ‖(x+t • ee i k) i-c‖^2) (2*(x i k-c k)) 0 := by
  simpa [ee,EuclideanSpace.inner_single_right] using ((((hasDerivAt_id' (0:ℝ)).smul_const (EuclideanSpace.single k (1:ℝ))).const_add (x i)).sub_const c).norm_sq
def dt (i : Fin 5) (k t) (x : X) := dor k (ob t i) (x i)*∏ j,if j=i then 1 else orb (ob t j) (x j)
lemma Wd (x i k) : fderiv ℝ W x (ee i k)=∑ t ∈ .range 12,sg t*dt i k t x := by
  refine (ld Ws x _).unique (HasDerivAt.fun_sum fun t _ => .const_mul _ ?_)
  --> t : ℕ;  x✝ : t ∈ Finset.range 12  ⊢ HasDerivAt (fun t_1 => tm t (x + t_1 • ee i k)) (dt i k t x) 0
  have d : HasDerivAt (fun s : ℝ => orb (ob t i) ((x+s • ee i k) i)) (dor k (ob t i) (x i)) 0 := HasDerivAt.fun_sum fun j _ => .const_mul _ (((dn x i k (CC j)).const_mul (-al j)).exp.congr_deriv (by simp [dg,ga,G,CC];/-> j : ℕ;  x✝ : j ∈ Finset.range 46  ⊢ rexp (-(al j * ‖x i - WithLp.toLp 2 fun k => ce j ↑k‖ ^ 2)) * (al j * (2 * ((x i).ofLp k - ce j ↑k))) = 2 * al j * ((x i).ofLp k - ce j ↑k) * rexp (-(al j * ‖x i - WithLp.toLp 2 fun k => ce j ↑k‖ ^ 2)) -/ ring))
  refine (d.mul_const _).congr_of_eventuallyEq (.of_forall fun s => ?_)
  --> s : ℝ
  --> ⊢ … s = (fun y => orb (ob t ↑i) ((x + y • ee i k) i) * ∏ j, if j = i then 1 else orb (ob t ↑j) (x j)) s
  simp [tm,Fin.prod_univ_succAbove _ i,ee]
lemma WS (h : Po) : H (fun x => W x^2) tS := by
  refine H.c (Hb 12 sg sg tm tm (fun _ => 1) fun s _ t _ => ?_) (fun _ => by unfold W;ring) tS.eq_1
  --> s : ℕ;  x✝¹ : s < 12;  t : ℕ;  x✝ : t < 12
  --> ⊢ H (fun x => tm s x * tm t x * 1) (∏ k ∈ Finset.range 5, oS (ob s k) (ob t k))
  exact (Hp fun k : Fin 5 => OS h (ob s k) (ob t k)).c (by simp [tm,Finset.prod_mul_distrib]) (Finset.prod_range _)
lemma WT (h : Po) (i k) : H (fun x => fderiv ℝ W x (ee i k)^2) (tT i k) := by
  refine H.c (Hb 12 sg sg (dt i k) (dt i k) (fun _ => 1) fun s _ t _ => ?_) (fun _ => by rw [Wd];ring) (tT.eq_1 ..)
  --> s : ℕ;  x✝¹ : s < 12;  t : ℕ;  x✝ : t < 12
  --> ⊢ H (fun x => dt i k s x * dt i k t x * 1) (oT (ob s ↑i) (ob t ↑i) ↑k * rs s t ↑i)
  refine (P1 (fun k : Fin 5 => OS h (ob s k) (ob t k)) (OT h (ob s i) (ob t i) k) i).c (fun x => ?_) (by simp only [rs,Finset.prod_range,Fin.val_inj])
  --> x : Fin 5 → Space
  --> ⊢ dt i k s x * dt i k t x * 1 = dor k (ob s ↑i) (x i) * dor k (ob t ↑i) (x i) * ∏ j, if j = i then 1 else orb (ob s ↑j) (x j) * orb (ob t ↑j) (x j)
  simp [dt,Fin.prod_univ_succAbove _ i,Finset.prod_mul_distrib];/-> ⊢ (dor k (ob s ↑i) (x i) * ∏ x_1, orb (ob s ↑(i.succAbove x_1)) (x (i.succAbove x_1))) * (dor k (ob t ↑i) (x i) * ∏ x_1, orb (ob t ↑(i.succAbove x_1)) (x (i.succAbove x_1))) = … * ((∏ x_1, orb (ob s ↑(i.succAbove x_1)) (x (i.succAbove x_1))) * ∏ x_1, orb (ob t ↑(i.succAbove x_1)) (x (i.succAbove x_1))) -/ ring
def c0 : Space := !₂[0.286,0.973,0]
def c1 : Space := !₂[-1.444,0.214,0]
def c2 : Space := !₂[-0.65,-1.747,0]
def c3 : Space := !₂[0.665,-3.333,0]
def VN (x : Space) := 5*‖x-c0‖⁻¹+‖x-c1‖⁻¹+‖x-c2‖⁻¹+‖x-c3‖⁻¹
lemma WV (h : Po) (i) : H (fun x => W x*W x*VN (x i)) (tV i) := by
  refine Hb 12 sg sg tm tm _ fun s _ t _ => ?_
  --> s : ℕ;  x✝¹ : s < 12;  t : ℕ;  x✝ : t < 12
  --> ⊢ H (fun x => tm s x * tm t x * VN (x i)) (nu s t ↑i * rs s t ↑i)
  have o := OV h (ob s i) (ob t i)
  --> o : ∀ (y z : ℝ), H (fun x => orb (ob s ↑i) x * orb (ob t ↑i) x * ‖x - !₂[y, z, 0]‖⁻¹) (oV (ob s ↑i) (ob t ↑i) y z)
  have q : H (fun x => orb (ob s i) x*orb (ob t i) x*VN x) (nu s t i) := (((((o 0.286 0.973).m 5).add (o (-1.444) 0.214)).add (o (-0.65) (-1.747))).add (o 0.665 (-3.333))).c (fun x => by unfold VN c0 c1 c2 c3;ring) rfl
  refine (P1 (fun k : Fin 5 => OS h (ob s k) (ob t k)) q i).c (fun x => ?_) (by simp only [rs,Finset.prod_range,Fin.val_inj])
  --> x : Fin 5 → Space
  --> ⊢ tm s x * tm t x * VN (x i) = orb (ob s ↑i) (x i) * orb (ob t ↑i) (x i) * VN (x i) * ∏ j, if j = i then 1 else orb (ob s ↑j) (x j) * orb (ob t ↑j) (x j)
  simp [tm,Fin.prod_univ_succAbove _ i,Finset.prod_mul_distrib];/-> ⊢ (orb (ob s ↑i) (x i) * ∏ i_1, orb (ob s ↑(i.succAbove i_1)) (x (i.succAbove i_1))) * (orb (ob t ↑i) (x i) * ∏ i_1, orb (ob t ↑(i.succAbove i_1)) (x (i.succAbove i_1))) * VN (x i) = … * ((∏ i_1, orb (ob s ↑(i.succAbove i_1)) (x (i.succAbove i_1))) * ∏ i_1, orb (ob t ↑(i.succAbove i_1)) (x (i.succAbove i_1))) -/ ring
lemma WE (h : Po) (i j : Fin 5) (n : j≠i) : H (fun x => W x*W x*‖x i-x j‖⁻¹) (tE i j) := by
  refine Hb 12 sg sg tm tm _ fun s _ t _ => ?_
  --> s : ℕ;  x✝¹ : s < 12;  t : ℕ;  x✝ : t < 12
  --> ⊢ H (fun x => tm s x * tm t x * ‖x i - x j‖⁻¹) (oE (ob s ↑i) (ob t ↑i) (ob s ↑j) (ob t ↑j) * ∏ k ∈ Finset.range 5, if k = ↑i ∨ k = ↑j then 1 else oS (ob s k) (ob t k))
  refine (P2 (fun k : Fin 5 => OS h (ob s k) (ob t k)) (OE h (ob s i) (ob t i) (ob s j) (ob t j)) i j n).c (fun x => ?_) (by simp only [Finset.prod_range,Fin.val_inj])
  --> x : X
  --> ⊢ tm s x * tm t x * ‖x i - x j‖⁻¹ = orb (ob s ↑i) (x i, x j).1 * orb (ob t ↑i) (x i, x j).1 * (orb (ob s ↑j) (x i, x j).2 * orb (ob t ↑j) (x i, x j).2 * ‖(x i, x j).1 - (x i, x j).2‖⁻¹) * ∏ l, if l = i ∨ l = j then 1 else orb (ob s ↑l) (x l) * orb (ob t ↑l) (x l)
  obtain ⟨j,rfl⟩ := Fin.exists_succAbove_eq n
  --> j : Fin 4;  n : i.succAbove j ≠ i
  --> ⊢ tm s x * tm t x * ‖x i - x (i.succAbove j)‖⁻¹ = orb (ob s ↑i) (x i, x (i.succAbove j)).1 * orb (ob t ↑i) (x i, x (i.succAbove j)).1 * (orb (ob s ↑(i.succAbove j)) (x i, x (i.succAbove j)).2 * orb (ob t ↑(i.succAbove j)) (x i, x (i.succAbove j)).2 * ‖(x i, x (i.succAbove j)).1 - (x i, x (i.succAbove j)).2‖⁻¹) * ∏ l, if l = i ∨ l = i.succAbove j then 1 else …
  simp [tm,Fin.prod_univ_succAbove _ i,Fin.prod_univ_succAbove _ j,Finset.prod_mul_distrib];ring
abbrev M := molecule 5 3 nuclei
abbrev NR := nuclearRepulsion nuclei
lemma pot (x) : M.potential x=∑ i,((∑ j ∈ Finset.Iio i,‖x i-x j‖⁻¹)-VN (x i))+NR := by
  simp only [M,molecule,NR,coulomb,VN,nuclei,c0,c1,c2,c3,List.map,List.sum_cons,List.sum_nil,add_zero,add_assoc,div_eq_mul_inv,one_mul]
lemma WP (h : Po) : H (fun x => M.potential x*W x^2) (∑ i : Fin 5,((∑ j ∈ Finset.Iio i,tE i j)-tV i)+NR*tS) := by
  refine ((Hs .univ fun i _ => (Hs (Finset.Iio i) fun j m => WE h i j (Finset.mem_Iio.1 m).ne).sub (WV h i)).add ((WS h).m NR)).c (fun x => ?_) rfl
  --> x : X
  --> ⊢ M.potential x * W x ^ 2 = ∑ i, (∑ i_1 < i, W x * W x * ‖x i - x i_1‖⁻¹ - W x * W x * VN (x i)) + NR * W x ^ 2
  simp only [pot,← Finset.mul_sum,← mul_sub];/-> ⊢ (∑ i, (∑ j < i, ‖x i - x j‖⁻¹ - VN (x i)) + NR) * W x ^ 2 = W x * W x * ∑ i, (∑ i_1 < i, ‖x i - x i_1‖⁻¹ - VN (x i)) + NR * W x ^ 2 -/ ring
lemma Wa : Pauli 3 W := by
  intro i j n h x
  --> i j : Fin 5;  n : i ≠ j;  h : ↑i < 3 ↔ ↑j < 3;  x : Fin 5 → Space  ⊢ W (x ∘ ⇑(Equiv.swap i j)) = -W x
  fin_cases i <;> fin_cases j <;> simp at n h <;>
    (simp [W,tm,Finset.sum_range_succ,Fin.prod_univ_five,ob,sg,Equiv.swap_apply_def];ring)
lemma nb (x : Space) (a : ℝ) (p : 0<a) (h : a^2≤‖x‖^2 ∧ ‖x‖^2≤(a+0.000001)^2) : a≤‖x‖ ∧ ‖x‖⁻¹≤ a⁻¹ ∧ (a+0.000001)⁻¹≤‖x‖⁻¹ := by
  have l := le_of_sq_le_sq h.1 (norm_nonneg _)
  --> l : a ≤ ‖x‖
  exact ⟨l,inv_anti₀ p l,inv_anti₀ (p.trans_le l) (le_of_sq_le_sq h.2 (by positivity))⟩
lemma geo : 6.74192≤NR ∧ NR≤6.74194 ∧ 1.889≤‖c0-c1‖ ∧ 2.876≤‖c0-c2‖ ∧ 4.322≤‖c0-c3‖ ∧ 2≤‖c1-c2‖ ∧ 2≤‖c1-c3‖ ∧ 2≤‖c2-c3‖ := by
  obtain ⟨_,_,_⟩ := nb (c0-c1) 1.889174 (by norm_num) (by rw [ns];simp [c0,c1];/-> ⊢ 1.889174 ^ 2 ≤ (0.286 + 1.444) ^ 2 + (0.973 - 0.214) ^ 2 ∧ (0.286 + 1.444) ^ 2 + (0.973 - 0.214) ^ 2 ≤ (1.889174 + 1e-6) ^ 2 -/ norm_num)
  --> left✝¹ : 1.889174 ≤ ‖c0 - c1‖;  left✝ : ‖c0 - c1‖⁻¹ ≤ 1.889174⁻¹
  --> right✝ : (1.889174 + 1e-6)⁻¹ ≤ ‖c0 - c1‖⁻¹
  obtain ⟨_,_,_⟩ := nb (c0-c2) 2.876542 (by norm_num) (by rw [ns];simp [c0,c2];/-> ⊢ 2.876542 ^ 2 ≤ (0.286 + 0.65) ^ 2 + (0.973 + 1.747) ^ 2 ∧ (0.286 + 0.65) ^ 2 + (0.973 + 1.747) ^ 2 ≤ (2.876542 + 1e-6) ^ 2 -/ norm_num)
  --> left✝¹ : 2.876542 ≤ ‖c0 - c2‖;  left✝ : ‖c0 - c2‖⁻¹ ≤ 2.876542⁻¹
  --> right✝ : (2.876542 + 1e-6)⁻¹ ≤ ‖c0 - c2‖⁻¹
  obtain ⟨_,_,_⟩ := nb (c1-c2) 2.115645 (by norm_num) (by rw [ns];simp [c1,c2];/-> ⊢ 2.115645 ^ 2 ≤ (-1.444 + 0.65) ^ 2 + (0.214 + 1.747) ^ 2 ∧ (-1.444 + 0.65) ^ 2 + (0.214 + 1.747) ^ 2 ≤ (2.115645 + 1e-6) ^ 2 -/ norm_num)
  --> left✝¹ : 2.115645 ≤ ‖c1 - c2‖;  left✝ : ‖c1 - c2‖⁻¹ ≤ 2.115645⁻¹
  --> right✝ : (2.115645 + 1e-6)⁻¹ ≤ ‖c1 - c2‖⁻¹
  obtain ⟨_,_,_⟩ := nb (c0-c3) 4.322646 (by norm_num) (by rw [ns];simp [c0,c3];/-> ⊢ 4.322646 ^ 2 ≤ (0.286 - 0.665) ^ 2 + (0.973 + 3.333) ^ 2 ∧ (0.286 - 0.665) ^ 2 + (0.973 + 3.333) ^ 2 ≤ (4.322646 + 1e-6) ^ 2 -/ norm_num)
  --> left✝¹ : 4.322646 ≤ ‖c0 - c3‖;  left✝ : ‖c0 - c3‖⁻¹ ≤ 4.322646⁻¹
  --> right✝ : (4.322646 + 1e-6)⁻¹ ≤ ‖c0 - c3‖⁻¹
  obtain ⟨_,_,_⟩ := nb (c1-c3) 4.126631 (by norm_num) (by rw [ns];simp [c1,c3];/-> ⊢ 4.126631 ^ 2 ≤ (-1.444 - 0.665) ^ 2 + (0.214 + 3.333) ^ 2 ∧ (-1.444 - 0.665) ^ 2 + (0.214 + 3.333) ^ 2 ≤ (4.126631 + 1e-6) ^ 2 -/ norm_num)
  --> left✝¹ : 4.126631 ≤ ‖c1 - c3‖;  left✝ : ‖c1 - c3‖⁻¹ ≤ 4.126631⁻¹
  --> right✝ : (4.126631 + 1e-6)⁻¹ ≤ ‖c1 - c3‖⁻¹
  obtain ⟨_,_,_⟩ := nb (c2-c3) 2.060247 (by norm_num) (by rw [ns];simp [c2,c3];/-> ⊢ 2.060247 ^ 2 ≤ (-0.65 - 0.665) ^ 2 + (-1.747 + 3.333) ^ 2 ∧ (-0.65 - 0.665) ^ 2 + (-1.747 + 3.333) ^ 2 ≤ (2.060247 + 1e-6) ^ 2 -/ norm_num)
  --> left✝¹ : 2.060247 ≤ ‖c2 - c3‖;  left✝ : ‖c2 - c3‖⁻¹ ≤ 2.060247⁻¹
  --> right✝ : (2.060247 + 1e-6)⁻¹ ≤ ‖c2 - c3‖⁻¹
  have : NR=5*‖c0-c1‖⁻¹+5*‖c0-c2‖⁻¹+5*‖c0-c3‖⁻¹+‖c1-c2‖⁻¹+‖c1-c3‖⁻¹+‖c2-c3‖⁻¹ := by
    simp [NR,nuclearRepulsion,nuclei,c0,c1,c2,c3,div_eq_mul_inv,add_assoc]
  norm_num at *
  --> left✝¹¹ : 944587 / 500000 ≤ ‖c0 - c1‖;  left✝¹⁰ : ‖c0 - c1‖⁻¹ ≤ 500000 / 944587
  --> right✝⁵ : 40000 / 75567 ≤ ‖c0 - c1‖⁻¹;  left✝⁹ : 1438271 / 500000 ≤ ‖c0 - c2‖
  --> left✝⁸ : ‖c0 - c2‖⁻¹ ≤ 500000 / 1438271;  right✝⁴ : 1000000 / 2876543 ≤ ‖c0 - c2‖⁻¹
  --> left✝⁷ : 423129 / 200000 ≤ ‖c1 - c2‖;  left✝⁶ : ‖c1 - c2‖⁻¹ ≤ 200000 / 423129
  --> right✝³ : 500000 / 1057823 ≤ ‖c1 - c2‖⁻¹;  left✝⁵ : 2161323 / 500000 ≤ ‖c0 - c3‖
  --> left✝⁴ : ‖c0 - c3‖⁻¹ ≤ 500000 / 2161323;  right✝² : 1000000 / 4322647 ≤ ‖c0 - c3‖⁻¹
  --> left✝³ : 4126631 / 1000000 ≤ ‖c1 - c3‖;  left✝² : ‖c1 - c3‖⁻¹ ≤ 1000000 / 4126631
  --> right✝¹ : 125000 / 515829 ≤ ‖c1 - c3‖⁻¹;  left✝¹ : 2060247 / 1000000 ≤ ‖c2 - c3‖
  --> left✝ : ‖c2 - c3‖⁻¹ ≤ 1000000 / 2060247;  right✝ : 125000 / 257531 ≤ ‖c2 - c3‖⁻¹
  --> ⊢ 42137 / 6250 ≤ NR ∧ NR ≤ 337097 / 50000 ∧ 1889 / 1000 ≤ ‖c0 - c1‖ ∧ 719 / 250 ≤ ‖c0 - c2‖ ∧ 2161 / 500 ≤ ‖c0 - c3‖ ∧ …
  refine ⟨?_,?_,?_,?_,?_,?_,?_,?_⟩ <;> linarith
lemma dom {f : X → ℝ} (c : Continuous f) (s : HasCompactSupport f) {w : X → ℝ} (h : Integrable fun x : X => w x*∏ i,G 1 0 (x i)) : Integrable fun x => w x*f x := by
  have p (x : X) : ∏ i,G 1 0 (x i)≠0 := by unfold G;/-> ⊢ ∏ i, rexp (-1 * ‖x i - 0‖ ^ 2) ≠ 0 -/ positivity
  have d : Continuous fun x : X => f x*(∏ i,G 1 0 (x i))⁻¹ := c.mul (.inv₀ (by unfold G;fun_prop) p)
  obtain ⟨C,b⟩ := d.bounded_above_of_compact_support s.mul_right
  --> C : ℝ;  b : ∀ (x : X), ‖f x * (∏ i, G 1 0 (x i))⁻¹‖ ≤ C
  exact (h.bdd_mul d.aestronglyMeasurable (.of_forall b)).congr (.of_forall fun x => by have := p x;dsimp only;/-> x : X;  this : ∏ i, G 1 0 (x i) ≠ 0  ⊢ f x * (∏ i, G 1 0 (x i))⁻¹ * (w x * ∏ i, G 1 0 (x i)) = w x * f x -/ field_simp)
section
variable {f : X → ℝ} (c : Sm f) (s : HasCompactSupport f)
include c
lemma cD (v) : Continuous fun x => fderiv ℝ f x v := (c.continuous_fderiv (by simp)).clm_apply continuous_const
include s
lemma s2 : HasCompactSupport fun x => f x^2 := s.comp_left (g:=fun t : ℝ => t^2) (by simp)
lemma iS : Integrable fun x => f x^2 := (c.continuous.pow 2).integrable_of_hasCompactSupport (s2 c s)
lemma iT (v) : Integrable fun x => fderiv ℝ f x v^2 := ((cD c v).pow 2).integrable_of_hasCompactSupport (by rw [pow_two];/-> ⊢ HasCompactSupport ((fun x => (fderiv ℝ f x) v) * fun x => (fderiv ℝ f x) v) -/ exact (s.fderiv_apply ℝ v).mul_left)
lemma iV (i) (A : Space) : Integrable fun x : X => ‖x i-A‖⁻¹*f x^2 := by
  refine dom (c.continuous.pow 2) (s2 c s) ((P1 (fun _ : Fin 5 => G0 one_pos 0) (GV one_pos 0 A) i).c (fun x => ?_) rfl).i
  --> x : Fin 5 → Space
  --> ⊢ ‖x i - A‖⁻¹ * ∏ i, G 1 0 (x i) = G 1 0 (x i) * ‖x i - A‖⁻¹ * ∏ j, if j = i then 1 else G 1 0 (x j)
  simp [Fin.prod_univ_succAbove _ i];/-> ⊢ ‖x i - A‖⁻¹ * (G 1 0 (x i) * ∏ i_1, G 1 0 (x (i.succAbove i_1))) = G 1 0 (x i) * ‖x i - A‖⁻¹ * ∏ i_1, G 1 0 (x (i.succAbove i_1)) -/ ring
lemma iP : Integrable fun x => M.potential x*f x^2 := by
  simp only [pot,VN,add_mul,Finset.sum_mul,sub_mul,mul_assoc]
  --> ⊢ Integrable (fun x => ∑ x_1, (∑ i < x_1, ‖x x_1 - x i‖⁻¹ * f x ^ 2 - (5 * (‖x x_1 - c0‖⁻¹ * f x ^ 2) + ‖x x_1 - c1‖⁻¹ * f x ^ 2 + ‖x x_1 - c2‖⁻¹ * f x ^ 2 + ‖x x_1 - c3‖⁻¹ * f x ^ 2)) + NR * f x ^ 2) volume
  have v := iV c s
  --> v : ∀ (i : Fin 5) (A : Space), Integrable (fun x => ‖x i - A‖⁻¹ * f x ^ 2) volume
  refine (integrable_finset_sum _ fun i _ => Integrable.sub (integrable_finset_sum _ fun j m => ?_) (((((v i _).const_mul 5).add (v i _)).add (v i _)).add (v i _))).add ((iS c s).const_mul _)
  --> i : Fin 5;  x✝ : i ∈ Finset.univ;  j : Fin 5;  m : j ∈ Finset.Iio i
  --> ⊢ Integrable (fun a => ‖a i - a j‖⁻¹ * f a ^ 2) volume
  have n := (Finset.mem_Iio.1 m).ne
  --> n : j ≠ i
  refine dom (c.continuous.pow 2) (s2 c s) ((P2 (fun _ => G0 one_pos 0) (GE' one_pos one_pos 0 0) i j n).c (fun x => ?_) rfl).i
  --> x : X
  --> ⊢ ‖x i - x j‖⁻¹ * ∏ i, G 1 0 (x i) = G 1 0 (x i, x j).1 * G 1 0 (x i, x j).2 * ‖(x i, x j).1 - (x i, x j).2‖⁻¹ * ∏ l, if l = i ∨ l = j then 1 else G 1 0 (x l)
  obtain ⟨j,rfl⟩ := Fin.exists_succAbove_eq n
  --> j : Fin 4;  m : i.succAbove j ∈ Finset.Iio i;  n : i.succAbove j ≠ i
  --> ⊢ ‖x i - x (i.succAbove j)‖⁻¹ * ∏ i, G 1 0 (x i) = G 1 0 (x i, x (i.succAbove j)).1 * G 1 0 (x i, x (i.succAbove j)).2 * ‖(x i, x (i.succAbove j)).1 - (x i, x (i.succAbove j)).2‖⁻¹ * ∏ l, if l = i ∨ l = i.succAbove j then 1 else G 1 0 (x l)
  simp [Fin.prod_univ_succAbove _ i,Fin.prod_univ_succAbove _ j];/-> ⊢ ‖x i - x (i.succAbove j)‖⁻¹ * (G 1 0 (x i) * (G 1 0 (x (i.succAbove j)) * ∏ i_1, G 1 0 (x (i.succAbove (j.succAbove i_1))))) = G 1 0 (x i) * G 1 0 (x (i.succAbove j)) * ‖x i - x (i.succAbove j)‖⁻¹ * ∏ i_1, G 1 0 (x (i.succAbove (j.succAbove i_1))) -/ ring
end
def EE (f : X → ℝ) := (∑ i,∑ k,2⁻¹*∫ x,fderiv ℝ f x (ee i k)^2)+∫ x,M.potential x*f x^2
lemma kin (f x) : kinetic M.mass f x=∑ i,∑ k,2⁻¹*fderiv ℝ f x (ee i k)^2 := by simp [kinetic,molecule,ee,div_eq_inv_mul]
lemma HE {f} (c : Sm f) (s : HasCompactSupport f) : H (fun x => kinetic M.mass f x+M.potential x*f x^2) (EE f) := by
  simp only [kin]
  --> ⊢ H (fun x => ∑ i, ∑ k, 2⁻¹ * (fderiv ℝ f x) (ee i k) ^ 2 + M.potential x * f x ^ 2) (EE f)
  exact (Hs _ fun i _ => Hs _ fun k _ => H.m ⟨iT c s _,rfl⟩ _).add ⟨iP c s,rfl⟩
lemma ray (b : BddBelow (M.energy '' {f | M.IsState f})) {f} (c : Sm f) (s : HasCompactSupport f) (a : Pauli 3 f) (p : 0<∫ x,f x^2) : quantity≤EE f/∫ x,f x^2 := by
  obtain ⟨t,e⟩ : ∃ t : ℝ,t^2=(∫ x,f x^2)⁻¹ := ⟨_,sq_sqrt (by positivity)⟩
  have d : Sm fun x => t*f x := contDiff_const.mul c
  refine csInf_le b ⟨fun x => t*f x,⟨d,s.mul_left,fun i j n h x => by simp [a i j n h x],by simp only [mul_pow,integral_const_mul,e,inv_mul_cancel₀ p.ne']⟩,(HE d s.mul_left).e.trans ?_⟩
  --> ⊢ (EE fun x => t * f x) = EE f / ∫ (x : X), f x ^ 2
  have q (x v) := (ld d x v).unique ((ld c x v).const_mul t)
  --> q : ∀ (x v : X), (fderiv ℝ (fun x => t * f x) x) v = t * (fderiv ℝ f x) v
  simp only [EE,q,mul_pow,mul_left_comm (M.potential _),integral_const_mul,← Finset.mul_sum,e];/-> ⊢ 2⁻¹ * ((∫ (x : X), f x ^ 2)⁻¹ * ∑ i, ∑ i_1, ∫ (a : X), (fderiv ℝ f a) (ee i i_1) ^ 2) + (∫ (x : X), f x ^ 2)⁻¹ * ∫ (a : Fin 5 → Space), M.potential a * f a ^ 2 = ((2⁻¹ * ∑ i, ∑ i_1, ∫ (x : X), (fderiv ℝ f x) (ee i i_1) ^ 2) + ∫ (x : Fin 5 → Space), M.potential x * f x ^ 2) / ∫ (x : X), f x ^ 2 -/ ring
lemma cutl {a b : X → ℝ} (c : Continuous a) (s : HasCompactSupport a) (z : a 0=1) (h : Integrable b) : Tendsto (fun t : ℝ => ∫ x,a (t • x)^2*b x) (𝓝 0) (𝓝 (∫ x,b x)) := by
  obtain ⟨C,k⟩ := c.bounded_above_of_compact_support s
  --> C : ℝ;  k : ∀ (x : X), ‖a x‖ ≤ C
  refine Continuous.tendsto' ?_ _ _ (by simp [z])
  --> ⊢ Continuous fun t => ∫ (x : X), a (t • x) ^ 2 * b x
  refine continuous_of_dominated (fun t => (Continuous.aestronglyMeasurable (by fun_prop)).mul h.1) (fun t => .of_forall fun x => ?_) (h.norm.const_mul (C^2)) (.of_forall fun x => by fun_prop)
  --> t : ℝ;  x : X  ⊢ ‖a (t • x) ^ 2 * b x‖ ≤ C ^ 2 * ‖b x‖
  rw [norm_mul,norm_pow];gcongr;/-> ⊢ ‖a (t • x)‖ ≤ C -/ exact k _
lemma upper (h : Po) (p : 0<tS) (b : BddBelow (M.energy '' {f | M.IsState f})) : quantity≤en/tS+NR := by
  obtain ⟨a,c,s,z,sy⟩ : ∃ a,Sm a ∧ HasCompactSupport a ∧ a 0=1 ∧ ∀ (e : Equiv.Perm (Fin 5)) (x : X),a (x ∘ e)=a x := by
    let u : ContDiffBump (0:Space) := ⟨1,2,one_pos,one_lt_two⟩
    refine ⟨fun x => ∏ i,u (x i),contDiff_prod fun i _ => u.contDiff.comp (by fun_prop),.intro (isCompact_univ_pi fun _ => u.hasCompactSupport) fun x n => ?_,Finset.prod_eq_one fun _ _ => u.one_of_mem_closedBall (by simp [u]),fun e x => Equiv.prod_comp e fun i => u (x i)⟩
    --> x : X;  n : x ∉ Set.univ.pi fun x => tsupport ↑u  ⊢ ∏ i, ↑u (x i) = 0
    obtain ⟨i,n⟩ := not_forall.1 (mt Set.mem_univ_pi.2 n)
    --> i : Fin 5;  n : x i ∉ tsupport ↑u
    exact Finset.prod_eq_zero (Finset.mem_univ i) (image_eq_zero_of_notMem_tsupport n)
  let F (t : ℝ) (x : X) := a (t • x)*W x
  have m (t) : Sm (F t) := (c.comp (by fun_prop)).mul Ws
  have ca := c.continuous
  --> ca : Continuous a
  have S : Tendsto (fun t => ∫ x,F t x^2) (𝓝 0) (𝓝 tS) := by simpa only [F,mul_pow,(WS h).e] using cutl ca s z (WS h).i
  have V : Tendsto (fun t => ∫ x,M.potential x*F t x^2) (𝓝 0) (𝓝 (∫ x,M.potential x*W x^2)) := by simpa only [F,mul_pow,mul_left_comm] using cutl ca s z (WP h).i
  have T (i k) : Tendsto (fun t => ∫ x,fderiv ℝ (F t) x (ee i k)^2) (𝓝 0) (𝓝 (tT i k)) := by
    have w := WT h i k
    --> w : H (fun x => (fderiv ℝ W x) (ee i k) ^ 2) (tT ↑i ↑k)
    generalize ee i k=v at *
    --> v : X;  w : H (fun x => (fderiv ℝ W x) v ^ 2) (tT ↑i ↑k)
    --> ⊢ Tendsto (fun t => ∫ (x : X), (fderiv ℝ (F t) x) v ^ 2) (𝓝 0) (𝓝 (tT ↑i ↑k))
    have e (t x) : fderiv ℝ (F t) x v=t*fderiv ℝ a (t • x) v*W x+a (t • x)*fderiv ℝ W x v := by
      refine (ld (m t) x v).unique ?_
      --> ⊢ HasDerivAt (fun t_1 => F t (x + t_1 • v)) (t * (fderiv ℝ a (t • x)) v * W x + a (t • x) * (fderiv ℝ W x) v) 0
      simpa [F,smul_smul,mul_comm] using (ld c (t • x) (t • v)).fun_mul (ld Ws x v)
    obtain ⟨C,k⟩ := ca.bounded_above_of_compact_support s
    --> w : H (fun x => (fderiv ℝ W x) v ^ 2) (tT ↑i ↑k✝);  C : ℝ;  k : ∀ (x : X), ‖a x‖ ≤ C
    --> ⊢ Tendsto (fun t => ∫ (x : X), (fderiv ℝ (F t) x) v ^ 2) (𝓝 0) (𝓝 (tT ↑i ↑k✝))
    obtain ⟨D,l⟩ := (cD c v).bounded_above_of_compact_support (s.fderiv_apply ℝ v)
    --> D : ℝ;  l : ∀ (x : X), ‖(fderiv ℝ a x) v‖ ≤ D
    rw [← w.e]
    --> ⊢ Tendsto (fun t => ∫ (x : X), (fderiv ℝ (F t) x) v ^ 2) (𝓝 0) (𝓝 (∫ (x : X), (fderiv ℝ W x) v ^ 2))
    refine tendsto_integral_filter_of_dominated_convergence (fun x => 2*(1^2*D^2*W x^2+C^2*fderiv ℝ W x v^2)) (.of_forall fun t => (cD (m t) v).pow 2|>.aestronglyMeasurable) ?_ ((((WS h).i.const_mul _).add (w.i.const_mul _)).const_mul _) (.of_forall fun x => ?_)
    --> ⊢ ∀ᶠ (n : ℝ) in 𝓝 0, ∀ᵐ (a : X), ‖(fderiv ℝ (F n) a) v ^ 2‖ ≤ 2 * (1 ^ 2 * D ^ 2 * W a ^ 2 + C ^ 2 * (fderiv ℝ W a) v ^ 2)
    · filter_upwards [Icc_mem_nhds (neg_one_lt_zero (R:=ℝ)) one_pos] with t ht
      --> t : ℝ;  ht : t ∈ Set.Icc (-1) 1
      --> ⊢ ∀ᵐ (a : X), ‖(fderiv ℝ (F t) a) v ^ 2‖ ≤ 2 * (1 ^ 2 * D ^ 2 * W a ^ 2 + C ^ 2 * (fderiv ℝ W a) v ^ 2)
      refine .of_forall fun x => ?_
      --> x : X  ⊢ ‖(fderiv ℝ (F t) x) v ^ 2‖ ≤ 2 * (1 ^ 2 * D ^ 2 * W x ^ 2 + C ^ 2 * (fderiv ℝ W x) v ^ 2)
      rw [norm_of_nonneg (sq_nonneg _),e]
      --> ⊢ (t * (fderiv ℝ a (t • x)) v * W x + a (t • x) * (fderiv ℝ W x) v) ^ 2 ≤ …
      refine add_sq_le.trans ?_
      --> ⊢ 2 * ((t * (fderiv ℝ a (t • x)) v * W x) ^ 2 + (a (t • x) * (fderiv ℝ W x) v) ^ 2) ≤ …
      simp only [mul_pow]
      --> ⊢ 2 * (t ^ 2 * (fderiv ℝ a (t • x)) v ^ 2 * W x ^ 2 + a (t • x) ^ 2 * (fderiv ℝ W x) v ^ 2) ≤ …
      gcongr 2*(?_*?_*_+?_*_)
      --> ⊢ t ^ 2 ≤ 1 ^ 2
      exacts [sq_le_sq' ht.1 ht.2,sq_le_sq.2 ((l _).trans (le_abs_self _)),sq_le_sq.2 ((k _).trans (le_abs_self _))]
    --> x : X  ⊢ Tendsto (fun n => (fderiv ℝ (F n) x) v ^ 2) (𝓝 0) (𝓝 ((fderiv ℝ W x) v ^ 2))
    · simp only [e]
      --> ⊢ Tendsto (fun n => (n * (fderiv ℝ a (n • x)) v * W x + a (n • x) * (fderiv ℝ W x) v) ^ 2) (𝓝 0) (𝓝 ((fderiv ℝ W x) v ^ 2))
      have := c.continuous_fderiv (by simp)
      --> this : Continuous (fderiv ℝ a)
      exact Continuous.tendsto' (by fun_prop) _ _ (by simp [z])
  have E := ((tendsto_finset_sum .univ fun i _ => tendsto_finset_sum .univ fun k _ => (T i k).const_mul 2⁻¹).add V).div S p.ne'
  --> E : Tendsto ((fun x => (∑ c, ∑ c_1, 2⁻¹ * ∫ (x_1 : X), (fderiv ℝ (F x) x_1) (ee c c_1) ^ 2) + ∫ (x_1 : Fin 5 → Space), M.potential x_1 * F x x_1 ^ 2) / fun t => ∫ (x : X), F t x ^ 2) (𝓝 0) (𝓝 ((∑ c, ∑ c_1, 2⁻¹ * tT ↑c ↑c_1 + ∫ (x : Fin 5 → Space), M.potential x * W x ^ 2) / tS))
  refine (ge_of_tendsto (b:=quantity) (E.mono_left (nhdsWithin_le_nhds (s:=Set.Ioi 0))) ?_).trans_eq ?_
  --> ⊢ ∀ᶠ (c : ℝ) in 𝓝[>] 0, quantity ≤ ((fun x => (∑ c, ∑ c_1, 2⁻¹ * ∫ (x_1 : X), (fderiv ℝ (F x) x_1) (ee c c_1) ^ 2) + ∫ (x_1 : Fin 5 → Space), M.potential x_1 * F x x_1 ^ 2) / fun t => ∫ (x : X), F t x ^ 2) c
  · filter_upwards [self_mem_nhdsWithin,(S.eventually_const_lt p).filter_mono nhdsWithin_le_nhds] with t ht q
    --> t : ℝ;  ht : t ∈ Set.Ioi 0;  q : 0 < ∫ (x : X), F t x ^ 2  ⊢ quantity ≤ … t
    refine ray b (m t) (s.comp_smul (ne_of_gt ht)).mul_right (fun i j n h x => ?_) q
    --> i j : Fin 5;  n : i ≠ j;  h : ↑i < 3 ↔ ↑j < 3;  x : Fin 5 → Space
    --> ⊢ F t (x ∘ ⇑(Equiv.swap i j)) = -F t x
    change a ((t • x) ∘ _)*_=_
    --> ⊢ a ((t • x) ∘ ⇑(Equiv.swap i j)) * W (x ∘ ⇑(Equiv.swap i j)) = -F t x
    rw [sy,Wa i j n h,mul_neg]
  --> ⊢ (∑ c, ∑ c_1, 2⁻¹ * tT ↑c ↑c_1 + ∫ (x : Fin 5 → Space), M.potential x * W x ^ 2) / tS = en / tS + NR
  · rw [(WP h).e,← add_assoc,add_div,mul_div_cancel_right₀ _ p.ne']
    --> ⊢ (∑ c, ∑ c_1, 2⁻¹ * tT ↑c ↑c_1 + ∑ i, (∑ j < i, tE ↑i ↑j - tV ↑i)) / tS + NR = en / tS + NR
    simp only [en,Finset.sum_range,div_eq_inv_mul,Fin.val_fin_lt,← Finset.filter_gt_eq_Iio,Finset.sum_filter]
structure Rad (g d : ℝ → ℝ) : Prop where
  mg : Measurable g
  md : Measurable d
  de : ∀ r>0,HasDerivAt g (d r) r
  co : ∀ r>0,ContinuousAt d r
  bd : ∃ C,∀ r>0,|g r|≤C ∧ |d r|≤C
lemma aeN (i : Fin 5) (A : Space) : ∀ᵐ x : X,0<‖x i-A‖ := (Measure.ae_eval_ne (fun _ => volume) i A).mono fun x h => norm_sub_pos_iff.2 h
lemma aeE (i j : Fin 5) : ∀ᵐ x : X,i≠j → 0<‖x i-x j‖ := by
  refine eventually_imp_distrib_left.2 fun n => ?_
  --> n : i ≠ j  ⊢ ∀ᵐ (x : X), 0 < ‖x i - x j‖
  let L : X →ₗ[ℝ] Space := LinearMap.proj (R:=ℝ) (φ:=fun _ => Space) i-LinearMap.proj j
  have z := Measure.addHaar_submodule volume L.ker fun h => by
    --> h : L.ker = ⊤  ⊢ False
    have : ee i 0∈L.ker := by simp [h]
    simp [L,ee,n.symm] at this
  --> z : volume ↑L.ker = 0
  exact (measure_eq_zero_iff_ae_notMem.1 z).mono fun x h => norm_pos_iff.2 h
def J (g d : ℝ → ℝ) (r y p q : ℝ) := d r*(y/r)^2*p^2+g r*(1-(y/r)^2)*(r⁻¹*p^2)+g r*(y/r)*(2*p*q)
lemma ibp {f g d} (c : Sm f) (s : HasCompactSupport f) (h : Rad g d) (A : Space) (i k) : H (fun x : X => J g d ‖x i-A‖ ((x i-A) k) (f x) (fderiv ℝ f x (ee i k))) 0 := by
  obtain ⟨mg,md,de,co,C,bd⟩ := h
  --> mg : Measurable g;  md : Measurable d;  de : ∀ r > 0, HasDerivAt g (d r) r
  --> co : ∀ r > 0, ContinuousAt d r;  C : ℝ;  bd : ∀ r > 0, |g r| ≤ C ∧ |d r| ≤ C
  have cf := c.continuous
  --> cf : Continuous f
  have cd := c.continuous_fderiv (by simp)
  --> cd : Continuous (fderiv ℝ f)
  let r (e : ℝ) (x : X) := √(‖x i-A‖^2+e^2)
  let F (e x) := J g d (r e x) ((x i-A) k) (f x) (fderiv ℝ f x (ee i k))
  let B (x : X) := C*1^2*f x^2+C*1*(‖x i-A‖⁻¹*f x^2)+C*1* |2*f x*fderiv ℝ f x (ee i k)|
  have iB : Integrable B := (((iS c s).const_mul _).add ((iV c s i A).const_mul _)).add ((Continuous.integrable_of_hasCompactSupport (f:=fun x => 2*f x*fderiv ℝ f x (ee i k)) (by fun_prop) s.mul_left.mul_right).abs.const_mul _)
  have m (e) : AEStronglyMeasurable (F e) volume := Measurable.aestronglyMeasurable (by unfold F J r;/-> e : ℝ  ⊢ Measurable fun x => d √(‖x i - A‖ ^ 2 + e ^ 2) * ((x i - A).ofLp k / √(‖x i - A‖ ^ 2 + e ^ 2)) ^ 2 * f x ^ 2 + g √(‖x i - A‖ ^ 2 + e ^ 2) * (1 - ((x i - A).ofLp k / √(‖x i - A‖ ^ 2 + e ^ 2)) ^ 2) * ((√(‖x i - A‖ ^ 2 + e ^ 2))⁻¹ * f x ^ 2) + g √(‖x i - A‖ ^ 2 + e ^ 2) * ((x i - A).ofLp k / √(‖x i - A‖ ^ 2 + e ^ 2)) * (2 * f x * (fderiv ℝ f x) (ee i k)) -/ fun_prop)
  have b (e) : ∀ᵐ x,‖F e x‖≤B x := by
    filter_upwards [aeN i A] with x p
    --> x : X;  p : 0 < ‖x i - A‖
    have l : ‖x i-A‖≤r e x := le_sqrt_of_sq_le (by nlinarith)
    have q := p.trans_le l
    --> q : 0 < r e x
    obtain ⟨u,v⟩ := bd _ q
    --> u : |g (r e x)| ≤ C;  v : |d (r e x)| ≤ C
    have C0 := (abs_nonneg _).trans u
    --> C0 : 0 ≤ C
    have n : |(x i-A) k/r e x|≤1 := by rw [abs_div,abs_of_pos q,div_le_one q];/-> ⊢ |(x i - A).ofLp k| ≤ r e x -/ exact (PiLp.norm_apply_le (x i-A) k).trans l
    unfold F J B
    --> ⊢ ‖d (r e x) * ((x i - A).ofLp k / r e x) ^ 2 * f x ^ 2 + g (r e x) * (1 - ((x i - A).ofLp k / r e x) ^ 2) * ((r e x)⁻¹ * f x ^ 2) + g (r e x) * ((x i - A).ofLp k / r e x) * (2 * f x * (fderiv ℝ f x) (ee i k))‖ ≤ C * 1 ^ 2 * f x ^ 2 + C * 1 * (‖x i - A‖⁻¹ * f x ^ 2) + C * 1 * |2 * f x * (fderiv ℝ f x) (ee i k)|
    generalize (x i-A) k/r e x=y at *
    --> y : ℝ;  n : |y| ≤ 1
    --> ⊢ ‖d (r e x) * y ^ 2 * f x ^ 2 + g (r e x) * (1 - y ^ 2) * ((r e x)⁻¹ * f x ^ 2) + g (r e x) * y * (2 * f x * (fderiv ℝ f x) (ee i k))‖ ≤ …
    generalize 2*f x*fderiv ℝ f x (ee i k)=w
    --> w : ℝ  ⊢ ‖… + g (r e x) * y * w‖ ≤ … + C * 1 * |w|
    have : |1-y^2|≤1 := by rw [abs_le] at n ⊢;/-> n : -1 ≤ y ∧ y ≤ 1  ⊢ -1 ≤ 1 - y ^ 2 ∧ 1 - y ^ 2 ≤ 1 -/ constructor <;> nlinarith only [n.1,n.2]
    refine (abs_add_three _ _ _).trans ?_
    --> ⊢ |d (r e x) * y ^ 2 * f x ^ 2| + |…| + |g (r e x) * y * w| ≤ …
    simp only [abs_mul,abs_pow,sq_abs (f x),abs_inv,abs_of_pos q];/-> ⊢ |d (r e x)| * |y| ^ 2 * f x ^ 2 + |g (r e x)| * |1 - y ^ 2| * ((r e x)⁻¹ * f x ^ 2) + |g (r e x)| * |y| * |w| ≤ … -/ gcongr
  have I (e) := iB.mono' (m e) (b e)
  --> I : ∀ (e : ℝ), Integrable (F e) volume
  have r0 (x) : r 0 x=‖x i-A‖ := by simp [r]
  have K : ContinuousAt (fun e => ∫ x,F e x) 0 := by
    refine continuousAt_of_dominated (.of_forall m) (.of_forall b) iB ((aeN i A).mono fun x p => ?_)
    --> x : X;  p : 0 < ‖x i - A‖  ⊢ ContinuousAt (fun x_1 => F x_1 x) 0
    rw [← r0] at p
    --> p : 0 < r 0 x
    have := (de _ p).continuousAt;have := co _ p;have := p.ne'
    --> this✝¹ : ContinuousAt g (r 0 x);  this✝ : ContinuousAt d (r 0 x);  this : r 0 x ≠ 0
    exact ContinuousAt.comp (g:=fun r => J g d r _ _ _) (f:=fun e => r e x) (by unfold J;fun_prop (disch:=assumption)) (by unfold r;/-> ⊢ ContinuousAt (fun e => √(‖x i - A‖ ^ 2 + e ^ 2)) 0 -/ fun_prop)
  have Z (e : ℝ) (he : 0<e) : ∫ x,F e x=0 := by
    have p (x) : 0<r e x := by unfold r;/-> ⊢ 0 < √(‖x i - A‖ ^ 2 + e ^ 2) -/ positivity
    have cr : Continuous (r e) := by unfold r;/-> ⊢ Continuous fun x => √(‖x i - A‖ ^ 2 + e ^ 2) -/ fun_prop
    have cg : Continuous fun x => g (r e x) := continuous_iff_continuousAt.2 fun x => (de _ (p x)).continuousAt.comp cr.continuousAt
    let U (x : X) := g (r e x)*((x i-A) k/r e x)*f x^2
    have iU : Integrable U := Continuous.integrable_of_hasCompactSupport ((cg.mul (Continuous.div (by fun_prop) cr fun x => (p x).ne')).mul (cf.pow 2)) (s2 c s).mul_left
    have D (x) : HasLineDerivAt ℝ U (F e x) x (ee i k) := by
      have a : HasDerivAt (fun t : ℝ => r e (x+t • ee i k)) ((x i-A) k/r e x) 0 := (((dn x i k A).add_const (e^2)).sqrt (by positivity)).congr_deriv (by simp [r];/-> ⊢ 2 * ((x i).ofLp k - A.ofLp k) / (2 * √(‖x i - A‖ ^ 2 + e ^ 2)) = ((x i).ofLp k - A.ofLp k) / √(‖x i - A‖ ^ 2 + e ^ 2) -/ ring)
      have y : HasDerivAt (fun t : ℝ => ((x+t • ee i k) i-A) k) 1 0 := by simpa [ee] using (hasDerivAt_id (0:ℝ)).const_add (x i k)
      refine ((((de _ (p (x+(0:ℝ) • ee i k))).comp (0:ℝ) a).mul (y.div a (p _).ne')).mul ((ld c x (ee i k)).pow 2)).congr_deriv ?_
      have := p x
      --> this : 0 < r e x  ⊢ (long)
      simp [F,J];/-> ⊢ (d (r e x) * (((x i).ofLp k - A.ofLp k) / r e x) * (((x i).ofLp k - A.ofLp k) / r e x) + g (r e x) * ((r e x - ((x i).ofLp k - A.ofLp k) * (((x i).ofLp k - A.ofLp k) / r e x)) / r e x ^ 2)) * f x ^ 2 = d (r e x) * (((x i).ofLp k - A.ofLp k) / r e x) ^ 2 * f x ^ 2 + g (r e x) * (1 - (((x i).ofLp k - A.ofLp k) / r e x) ^ 2) * ((r e x)⁻¹ * f x ^ 2) -/ field_simp
    simpa using integral_bilinear_hasLineDerivAt_right_eq_neg_left_of_integrable (μ:=volume) (B:=ContinuousLinearMap.mul ℝ ℝ) (f:=fun _ => 1) (f':=fun _ => 0) (g:=U) (g':=F e) (v:=ee i k) (by simp) (by simpa using I e) (by simpa using iU) (fun _ _ => hasDerivAt_const (0:ℝ) (1:ℝ)) (fun x _ => D x)
  have : H (F 0) 0 := ⟨I 0,tendsto_nhds_unique (K.tendsto.mono_left (nhdsWithin_le_nhds (s:=Set.Ioi 0))) (tendsto_const_nhds.congr' (eventually_nhdsWithin_of_forall fun e h => (Z e h).symm))⟩
  simpa only [F,r0] using this
def po (c : ℕ → ℝ) (z : ℝ) := ∑ k ∈ .range 12,c k*z^k
def zz (r : ℝ) := 1-2/(1+r)
def ff (r) := po cf (zz r)
def fd (r) := po cd (zz r)
lemma zb {r : ℝ} (h : 0<r) : |zz r|≤1 := by
  have : 0<2/(1+r) := by positivity
  have : 2/(1+r)≤2 := div_le_self (by norm_num) (by linarith)
  rw [zz,abs_le];/-> ⊢ -1 ≤ 1 - 2 / (1 + r) ∧ 1 - 2 / (1 + r) ≤ 1 -/ constructor <;> linarith
lemma Rf : Rad ff fd := by
  refine ⟨by unfold ff po zz;fun_prop,by unfold fd po zz;fun_prop,fun r p => ?_,fun r p => ?_,(∑ k ∈ .range 12,|cf k|) ⊔ (∑ k ∈ .range 12,|cd k|),fun r p => ?_⟩
  --> r : ℝ;  p : r > 0  ⊢ HasDerivAt ff (fd r) r
  · have z : HasDerivAt zz ((1-zz r)^2/2) r := (((hasDerivAt_const r (2:ℝ)).div ((hasDerivAt_id' r).const_add 1) (by positivity)).const_sub 1).congr_deriv (by simp [zz];/-> ⊢ -(-2 / (1 + r) ^ 2) = (2 / (1 + r)) ^ 2 / 2 -/ field_simp)
    refine (HasDerivAt.fun_sum (u:=Finset.range 12) fun k _ => (z.fun_pow k).const_mul (cf k)).congr_deriv ?_
    --> ⊢ ∑ i ∈ Finset.range 12, cf i * (↑i * zz r ^ (i - 1) * ((1 - zz r) ^ 2 / 2)) = fd r
    norm_num [fd,po,Finset.sum_range_succ,cf,cd];ring
  --> r : ℝ;  p : r > 0  ⊢ ContinuousAt fd r
  · exact (show Continuous (po cd) by unfold po;fun_prop).continuousAt.comp (by unfold zz;/-> ⊢ ContinuousAt (fun r => 1 - 2 / (1 + r)) r -/ fun_prop (disch:=positivity))
  --> r : ℝ;  p : r > 0
  --> ⊢ |ff r| ≤ max (∑ k ∈ Finset.range 12, |cf k|) (∑ k ∈ Finset.range 12, |cd k|) ∧ |fd r| ≤ max (∑ k ∈ Finset.range 12, |cf k|) (∑ k ∈ Finset.range 12, |cd k|)
  · have b (c) : |po c (zz r)|≤∑ k ∈ .range 12,|c k| := (Finset.abs_sum_le_sum_abs _ _).trans (Finset.sum_le_sum fun k _ => by rw [abs_mul,abs_pow];/-> c : ℕ → ℝ;  k : ℕ;  x✝ : k ∈ Finset.range 12  ⊢ |c k| * |zz r| ^ k ≤ |c k| -/ exact mul_le_of_le_one_right (abs_nonneg _) (pow_le_one₀ (abs_nonneg _) (zb p)))
    exact ⟨le_max_of_le_left (b _),le_max_of_le_right (b _)⟩
def gf (r : ℝ) := max (1-r^2) 0^2
def gd (r : ℝ) := -4*r*max (1-r^2) 0
lemma gout {r : ℝ} (h : 1≤r) : gf r=0 ∧ gd r=0 := by simp only [gf,gd,max_eq_right (show 1-r^2≤0 by nlinarith)];/-> ⊢ 0 ^ 2 = 0 ∧ -4 * r * 0 = 0 -/ simp
lemma gb (r) : 0≤gf r ∧ gf r≤1 := ⟨sq_nonneg _,pow_le_one₀ (le_max_right _ _) (max_le (by nlinarith) zero_le_one)⟩
lemma Rg : Rad gf gd := by
  refine ⟨by unfold gf;fun_prop,by unfold gd;fun_prop,fun r p => ?_,fun r p => by unfold gd;fun_prop,4,fun r p => ⟨by rw [abs_of_nonneg (gb r).1];linarith [(gb r).2],?_⟩⟩
  --> r : ℝ;  p : r > 0  ⊢ HasDerivAt gf (gd r) r
  · have d (x : ℝ) : HasDerivAt (fun x : ℝ => max x 0^2) (2*max x 0) x := by
      refine hasDerivAt_of_hasDerivAt_of_ne' (x:=0) (g:=fun x : ℝ => 2*max x 0) (fun y n => ?_) (by fun_prop) (by fun_prop) x
      --> y : ℝ;  n : y ≠ 0  ⊢ HasDerivAt (fun x => max x 0 ^ 2) (2 * max y 0) y
      rcases n.lt_or_gt with h|h
      --> h : y < 0
      · exact ((hasDerivAt_const y (0:ℝ)).congr_deriv (by simp [h.le])).congr_of_eventuallyEq ((eventually_lt_nhds h).mono fun z h => by simp [h.le])
      --> h : 0 < y
      · exact ((hasDerivAt_pow 2 y).congr_deriv (by simp [h.le])).congr_of_eventuallyEq ((eventually_gt_nhds h).mono fun z h => by simp [h.le])
    exact ((d _).comp r ((hasDerivAt_pow 2 r).const_sub 1)).congr_deriv (by simp [gd];/-> ⊢ 2 * max (1 - r ^ 2) 0 * (2 * r) = 4 * r * max (1 - r ^ 2) 0 -/ ring)
  --> r : ℝ;  p : r > 0  ⊢ |gd r| ≤ 4
  · rcases le_total 1 r with h|h
    --> h : 1 ≤ r
    · simp [gout h]
    --> h : r ≤ 1
    · rw [gd,max_eq_left (by nlinarith),abs_le];/-> ⊢ -4 ≤ -4 * r * (1 - r ^ 2) ∧ -4 * r * (1 - r ^ 2) ≤ 4 -/ constructor <;> nlinarith [pow_pos p 3,pow_le_one₀ (n:=3) p.le h]
def Q (f s : ℝ) := s⁻¹-gd s/2-gf s/s+gf s^2/2+f*gf s
lemma Qo (f) {s a : ℝ} (h : 1≤ a) (k : a≤ s) : Q f s≤1/a := by simpa [Q,gout (h.trans k)] using inv_anti₀ (by linarith) k
lemma Qi {f s b : ℝ} (h : 0≤f) (p : 0<s) (k : gf s≤b) : Q f s≤1.84+f*b := by
  refine add_le_add ?_ (by gcongr)
  --> ⊢ s⁻¹ - gd s / 2 - gf s / s + gf s ^ 2 / 2 ≤ 1.84
  rcases le_total 1 s with h|h
  --> h : 1 ≤ s
  · have := Qo 0 le_rfl h;unfold Q at this;/-> this : s⁻¹ - gd s / 2 - gf s / s + gf s ^ 2 / 2 + 0 * gf s ≤ 1 / 1 -/ linarith
  --> h : s ≤ 1
  · rw [gf,gd,max_eq_left (by nlinarith)]
    --> ⊢ s⁻¹ - -4 * s * (1 - s ^ 2) / 2 - (1 - s ^ 2) ^ 2 / s + ((1 - s ^ 2) ^ 2) ^ 2 / 2 ≤ 1.84
    have e : (1-s^2)^2/s=s⁻¹-2*s+s^3 := by field_simp;/-> ⊢ (1 - s ^ 2) ^ 2 = 1 - s ^ 2 * 2 + s ^ 4 -/ ring
    rw [e]
    --> ⊢ s⁻¹ - -4 * s * (1 - s ^ 2) / 2 - (s⁻¹ - 2 * s + s ^ 3) + ((1 - s ^ 2) ^ 2) ^ 2 / 2 ≤ 1.84
    have : 0≤1.84-4*s+3*s^3-(1-s^2)^4/2 := by
      rcases le_total s (61/100) with u|u
      --> u : s ≤ 61 / 100
      · have q (a b : ℝ) (_ : 0≤ a) (_ : 0≤b) : 0≤(13400000000000000/191707312997281)*a^0*b^8+(82800000000000000/191707312997281)*a^1*b^7+(211842000000000000/191707312997281)*a^2*b^6+(289461430000000000/191707312997281)*a^3*b^5+(225523397700000000/191707312997281)*a^4*b^4+(96719290800000000/191707312997281)*a^5*b^3+(18632193687220000/191707312997281)*a^6*b^2+(544955774440000/191707312997281)*a^7*b^1+(64463061442719/383414625994562)*a^8*b^0 := by positivity
        linarith [q (s-0) (61/100-s) (by linarith) (by linarith)]
      --> u : 61 / 100 ≤ s
      · have q (a b : ℝ) (_ : 0≤ a) (_ : 0≤b) : 0≤(21487687147573/3568006173654)*a^0*b^8+(8254916892400/594667695609)*a^1*b^7+(2014431833560000/1784003086827)*a^2*b^6+(12641625328000000/1784003086827)*a^3*b^5+(3706903600000000/198222565203)*a^4*b^4+(47084810000000000/1784003086827)*a^5*b^3+(37463000000000000/1784003086827)*a^6*b^2+(5300000000000000/594667695609)*a^7*b^1+(2800000000000000/1784003086827)*a^8*b^0 := by positivity
        linarith [q (s-61/100) (1-s) (by linarith) (by linarith)]
    linarith
lemma tri (x a b : Space) : ‖a-b‖≤‖x-a‖+‖x-b‖ := by simpa only [dist_eq_norm] using dist_triangle_left a b x
def QQ (f : ℝ) (x : Space) := Q f ‖x-c1‖+Q f ‖x-c2‖+Q f ‖x-c3‖
def Off (x : Space) := 0<‖x-c0‖ ∧ 0<‖x-c1‖ ∧ 0<‖x-c2‖ ∧ 0<‖x-c3‖
lemma Qa {f x} (h : 0≤f) (o : Off x) : QQ f x≤3.84+f := by
  obtain ⟨-,-,-,-,-,_,_,_⟩ := geo
  --> left✝¹ : 2 ≤ ‖c1 - c2‖;  left✝ : 2 ≤ ‖c1 - c3‖;  right✝ : 2 ≤ ‖c2 - c3‖
  have q {s} (p : 0<s) : Q f s≤1/1 ∨ s<1 ∧ Q f s≤1.84+f*1 := (le_or_gt 1 s).imp (Qo f le_rfl) fun l => ⟨l,Qi h p (gb s).2⟩
  unfold QQ
  --> ⊢ Q f ‖x - c1‖ + Q f ‖x - c2‖ + Q f ‖x - c3‖ ≤ 3.84 + f
  rcases q o.2.1 with a|⟨a,_⟩ <;> rcases q o.2.2.1 with b|⟨b,_⟩ <;> rcases q o.2.2.2 with c|⟨c,_⟩ <;> linarith [tri x c1 c2,tri x c1 c3,tri x c2 c3]
lemma Qb {f x r} (h : 0≤f) (o : Off x) (l : ‖x-c0‖≤r) : QQ f x≤pr r f := by
  obtain ⟨-,-,_,_,_,-⟩ := geo
  --> left✝² : 1.889 ≤ ‖c0 - c1‖;  left✝¹ : 2.876 ≤ ‖c0 - c2‖;  left✝ : 4.322 ≤ ‖c0 - c3‖
  have := tri x c0 c1;have := tri x c0 c2;have := tri x c0 c3
  --> this✝¹ : ‖c0 - c1‖ ≤ ‖x - c0‖ + ‖x - c1‖;  this✝ : ‖c0 - c2‖ ≤ ‖x - c0‖ + ‖x - c2‖
  --> this : ‖c0 - c3‖ ≤ ‖x - c0‖ + ‖x - c3‖
  unfold pr;split_ifs
  --> h✝¹ : r < 1.87001;  h✝ : r < 0.88001  ⊢ QQ f x ≤ 1 / (1.889 - r) + 1 / (2.876 - r) + 1 / (4.322 - r)
  · refine add_le_add_three (Qo _ ?_ ?_) (Qo _ ?_ ?_) (Qo _ ?_ ?_) <;> linarith
  --> h✝¹ : r < 1.87001;  h✝ : ¬r < 0.88001
  --> ⊢ QQ f x ≤ 1.84 + f * min 1 (4 * (r - 0.88) ^ 2) + 1 / (2.876 - r) + 1 / (4.322 - r)
  · refine add_le_add_three (Qi h o.2.1 (le_min (gb _).2 ?_)) (Qo _ (by linarith) (by linarith)) (Qo _ (by linarith) (by linarith))
    --> ⊢ gf ‖x - c1‖ ≤ 4 * (r - 0.88) ^ 2
    have : gf ‖x-c1‖≤(2*(r-0.88))^2 := pow_le_pow_left₀ (le_max_right _ _) (max_le (by linarith [sq_nonneg (‖x-c1‖-1)]) (by linarith)) 2
    linarith
  --> h✝ : ¬r < 1.87001  ⊢ QQ f x ≤ 3.84 + f
  · exact Qa h o
lemma lip (c) {z a : ℝ} (h : |z|≤1) (k : |a|≤1) (l : |z-a|≤0.0000002) : |po c z-po c a|≤∑ k ∈ .range 12,|c k| *(0.0000002*(k:ℝ)) := by
  rw [po,po,← Finset.sum_sub_distrib]
  --> ⊢ |∑ x ∈ Finset.range 12, (c x * z ^ x - c x * a ^ x)| ≤ ∑ k ∈ Finset.range 12, |c k| * (2e-7 * ↑k)
  refine (Finset.abs_sum_le_sum_abs _ _).trans (Finset.sum_le_sum fun n _ => ?_)
  --> n : ℕ;  x✝ : n ∈ Finset.range 12  ⊢ |c n * z ^ n - c n * a ^ n| ≤ |c n| * (2e-7 * ↑n)
  rw [← mul_sub,abs_mul];gcongr
  --> ⊢ |z ^ n - a ^ n| ≤ 2e-7 * ↑n
  exact (abs_pow_sub_pow_le ..).trans ((mul_le_of_le_one_right (by positivity) (pow_le_one₀ (by positivity) (max_le h k))).trans (by gcongr))
def UU (x : Space) := um (uu ‖x‖) (uu ‖x‖)
lemma cell (F : Facts) {x} (o : Off x) : ∃ m,|ff ‖x-c0‖|≤ m ∧ -10.033≤po cl (zz ‖x-c0‖)-m^2/2-QQ m x+UU (x-c0) := by
  have p := o.1
  --> p : 0 < ‖x - c0‖
  unfold UU
  --> ⊢ ∃ m, |ff ‖x - c0‖| ≤ m ∧ -10.033 ≤ po cl (zz ‖x - c0‖) - m ^ 2 / 2 - QQ m x + um (uu ‖x - c0‖) (uu ‖x - c0‖)
  set r := ‖x-c0‖
  --> ⊢ ∃ m, |ff r| ≤ m ∧ -10.033 ≤ po cl (zz r) - m ^ 2 / 2 - QQ m x + um (uu r) (uu r)
  have r1 : 0<1+r := by positivity
  obtain ⟨i,a,b⟩ : ∃ i : ℕ,i≤10000000*r/(1+r) ∧ 10000000*r/(1+r)< i+1 := ⟨_,Nat.floor_le (by positivity),Nat.lt_floor_add_one _⟩
  have e : zz r=10000000*r/(1+r)/5000000-1 := by unfold zz;field_simp;/-> ⊢ (1 + r - 2) * 5000000 = r * 10000000 - (1 + r) * 5000000 -/ ring
  have l : |zz r-(i/5000000-1)|≤0.0000002 := by rw [abs_le];/-> ⊢ -2e-7 ≤ zz r - (↑i / 5000000 - 1) ∧ zz r - (↑i / 5000000 - 1) ≤ 2e-7 -/ constructor <;> linarith
  rw [le_div_iff₀ r1] at a;rw [div_lt_iff₀ r1] at b
  --> a : ↑i * (1 + r) ≤ 10000000 * r;  b : 10000000 * r < (↑i + 1) * (1 + r)
  have n : (i:ℝ)<10000000 := by nlinarith only [a,p]
  have i0 : (0:ℝ)≤ i := by positivity
  have k : |(i:ℝ)/5000000-1|≤1 := by rw [abs_le];/-> ⊢ -1 ≤ ↑i / 5000000 - 1 ∧ ↑i / 5000000 - 1 ≤ 1 -/ constructor <;> linarith
  have f : |ff r-pf (i/5000000-1)|≤df := lip cf (zb p) k l
  have L : |po cl (zz r)-pl (i/5000000-1)|≤dl := lip cl (zb p) k l
  have m : |ff r|≤fm i := by have := (abs_sub_abs_le_abs_sub _ _).trans f;unfold fm;/-> this : |ff r| - |pf (↑i / 5000000 - 1)| ≤ df  ⊢ |ff r| ≤ |pf (↑i / 5000000 - 1)| + df -/ linarith
  have m0 := (abs_nonneg _).trans m
  --> m0 : 0 ≤ fm i
  have lo : rr i≤r := by rw [rr,div_le_iff₀ (by linarith)];/-> ⊢ ↑i ≤ r * (10000000 - ↑i) -/ linarith
  have hi (h : i+1<10000000) : r≤rr (i+1) := by
    rify at h;rw [rr];push_cast;rw [le_div_iff₀ (by linarith)];/-> h : ↑i + 1 < 10000000  ⊢ r * (10000000 - (↑i + 1)) ≤ ↑i + 1 -/ linarith
  have ua {a b : ℝ} (h : 0≤ a) (k : a≤b) : uu b≤uu a := by unfold uu;/-> ⊢ 1 / √(1 + 8.16 * b ^ 2) ≤ 1 / √(1 + 8.16 * a ^ 2) -/ gcongr
  have u0 (a) : 0≤uu a := by unfold uu;/-> ⊢ 0 ≤ 1 / √(1 + 8.16 * a ^ 2) -/ positivity
  have u {a} (h : 0≤ a) (k : a≤uu r) : um a (uu (rr i))≤um (uu r) (uu r) := by
    have v := ua (a:=rr i) (div_nonneg i0 (by linarith)) lo
    --> v : uu r ≤ uu (rr i)
    have := pow_le_pow_left₀ h k 3;have := pow_le_pow_left₀ (u0 _) v 2
    --> this✝ : a ^ 3 ≤ uu r ^ 3;  this : uu r ^ 2 ≤ uu (rr i) ^ 2
    norm_num [um,A,B];/-> ⊢ 135 / 34 * (3317 / 1000 * a - 11002489 / 10000000) + 486 / 85 * (23 / 100 * (a ^ 3 - uu (rr i) / 2) - 529 / 100000) ≤ 135 / 34 * (3317 / 1000 * uu r - 11002489 / 10000000) + 486 / 85 * (23 / 100 * (uu r ^ 3 - uu r / 2) - 529 / 100000) - 27 / 10 * uu r ^ 2 + 27 / 10 * uu (rr i) ^ 2 -/ linarith
  have t := F.2.2.2.1 i (by exact_mod_cast n)
  --> t : -10.033 ≤ (pl (↑i / 5000000 - 1) - dl - fm i ^ 2 / 2 - if i + 1 < 10000000 then pr (rr (i + 1)) (fm i) else 3.84 + fm i) + um (if i + 1 < 10000000 then uu (rr (i + 1)) else 0) (uu (rr i))
  have := (abs_le.1 L).1
  --> this : -dl ≤ po cl (zz r) - pl (↑i / 5000000 - 1)
  refine ⟨_,m,?_⟩
  --> ⊢ -10.033 ≤ po cl (zz r) - fm i ^ 2 / 2 - QQ (fm i) x + um (uu r) (uu r)
  split_ifs at t with h
  --> h : i + 1 < 10000000;  t : -10.033 ≤ … - pr (rr (i + 1)) (fm i) + um (uu (rr (i + 1))) (uu (rr i))
  · linarith [Qb m0 o (hi h),u (u0 _) (ua p.le (hi h))]
  --> h : ¬i + 1 < 10000000
  --> t : -10.033 ≤ pl (↑i / 5000000 - 1) - dl - fm i ^ 2 / 2 - (3.84 + fm i) + um 0 (uu (rr i))
  · linarith [Qa m0 o,u le_rfl (u0 _)]
lemma Js (g d) {y : Space} (h : 0<‖y‖) : ∃ v : Space,‖v‖=|g ‖y‖| ∧ ∀ p (q : Fin 3 → ℝ),∑ k,J g d ‖y‖ (y k) p (q k)=(d ‖y‖+2*(g ‖y‖/‖y‖))*p^2+2*p*∑ k,v k*q k := by
  refine ⟨(g ‖y‖/‖y‖) • y,by simp [norm_smul,h.ne'],fun p q => ?_⟩
  --> p : ℝ;  q : Fin 3 → ℝ
  --> ⊢ ∑ k, J g d ‖y‖ (y.ofLp k) p (q k) = (d ‖y‖ + 2 * (g ‖y‖ / ‖y‖)) * p ^ 2 + 2 * p * ∑ k, ((g ‖y‖ / ‖y‖) • y).ofLp k * q k
  have e : (y 0/‖y‖)^2+(y 1/‖y‖)^2+(y 2/‖y‖)^2=1 := by field_simp;/-> ⊢ y.ofLp 0 ^ 2 + y.ofLp 1 ^ 2 + y.ofLp 2 ^ 2 = ‖y‖ ^ 2 -/ rw [ns]
  simp [J,Fin.sum_univ_three];linear_combination (d ‖y‖-g ‖y‖/‖y‖)*p^2*e
def JJ (x : Space) (k p q) := J ff fd ‖x-c0‖ ((x-c0) k) p q+J gf gd ‖x-c1‖ ((x-c1) k) p q+J gf gd ‖x-c2‖ ((x-c2) k) p q+J gf gd ‖x-c3‖ ((x-c3) k) p q
lemma Le {r : ℝ} (p : 0<r) : po cl (zz r)=fd r/2+ff r/r-5*r⁻¹ := by
  have a : (po cl (zz r)-fd r/2)*(1+zz r)=(ff r-5)*(1-zz r) := by norm_num [po,fd,ff,Finset.sum_range_succ,cl,cd,cf];ring
  generalize po cl (zz r)=L at *
  --> L : ℝ;  a : (L - fd r / 2) * (1 + zz r) = (ff r - 5) * (1 - zz r)
  --> ⊢ L = fd r / 2 + ff r / r - 5 * r⁻¹
  unfold zz at a;field_simp at a ⊢;/-> a : (L * 2 - fd r) * (1 + r + (1 + r - 2)) = 2 * (ff r - 5) * (1 + r - (1 + r - 2))  ⊢ L * 2 * r = fd r * r + 2 * ff r - 2 * 5 -/ linarith
lemma oneb (F : Facts) {x} (o : Off x) (p) (q : Fin 3 → ℝ) : (-10.033+VN x-UU (x-c0))*p^2+(-2⁻¹)*∑ k,JJ x k p (q k)≤∑ k,2⁻¹*q k^2 := by
  obtain ⟨m,l,C⟩ := cell F o
  --> m : ℝ;  l : |ff ‖x - c0‖| ≤ m;  C : -10.033 ≤ po cl (zz ‖x - c0‖) - m ^ 2 / 2 - QQ m x + UU (x - c0)
  obtain ⟨a,na,ea⟩ := Js ff fd o.1
  --> a : Space;  na : ‖a‖ = |ff ‖x - c0‖|
  --> ea : ∀ (p : ℝ) (q : Fin 3 → ℝ), ∑ k, J ff fd ‖x - c0‖ ((x - c0).ofLp k) p (q k) = (fd ‖x - c0‖ + 2 * (ff ‖x - c0‖ / ‖x - c0‖)) * p ^ 2 + 2 * p * ∑ k, a.ofLp k * q k
  obtain ⟨b,nb,eb⟩ := Js gf gd o.2.1
  --> b : Space;  nb : ‖b‖ = |gf ‖x - c1‖|
  --> eb : ∀ (p : ℝ) (q : Fin 3 → ℝ), ∑ k, J gf gd ‖x - c1‖ ((x - c1).ofLp k) p (q k) = (gd ‖x - c1‖ + 2 * (gf ‖x - c1‖ / ‖x - c1‖)) * p ^ 2 + 2 * p * ∑ k, b.ofLp k * q k
  obtain ⟨c,nc,ec⟩ := Js gf gd o.2.2.1
  --> c : Space;  nc : ‖c‖ = |gf ‖x - c2‖|
  --> ec : ∀ (p : ℝ) (q : Fin 3 → ℝ), ∑ k, J gf gd ‖x - c2‖ ((x - c2).ofLp k) p (q k) = (gd ‖x - c2‖ + 2 * (gf ‖x - c2‖ / ‖x - c2‖)) * p ^ 2 + 2 * p * ∑ k, c.ofLp k * q k
  obtain ⟨d,nd,ed⟩ := Js gf gd o.2.2.2
  --> d : Space;  nd : ‖d‖ = |gf ‖x - c3‖|
  --> ed : ∀ (p : ℝ) (q : Fin 3 → ℝ), ∑ k, J gf gd ‖x - c3‖ ((x - c3).ofLp k) p (q k) = (gd ‖x - c3‖ + 2 * (gf ‖x - c3‖ / ‖x - c3‖)) * p ^ 2 + 2 * p * ∑ k, d.ofLp k * q k
  rw [abs_of_nonneg (gb _).1] at nb nc nd
  --> nb : ‖b‖ = gf ‖x - c1‖;  nc : ‖c‖ = gf ‖x - c2‖;  nd : ‖d‖ = gf ‖x - c3‖
  rw [← na] at l
  --> l : ‖a‖ ≤ m
  obtain ⟨-,-,-,-,-,g1,g2,g3⟩ := geo
  --> g1 : 2 ≤ ‖c1 - c2‖;  g2 : 2 ≤ ‖c1 - c3‖;  g3 : 2 ≤ ‖c2 - c3‖
  have z {A B u v : Space} (h : 2≤‖A-B‖) (e : ‖u‖=gf ‖x-A‖) (f : ‖v‖=gf ‖x-B‖) : inner ℝ u v≤0 := by
    refine (real_inner_le_norm _ _).trans ?_
    --> ⊢ ‖u‖ * ‖v‖ ≤ 0
    rcases le_total 1 ‖x-A‖ with k|k
    --> k : 1 ≤ ‖x - A‖
    · simp [e,gout k]
    --> k : ‖x - A‖ ≤ 1
    · simp [f,gout (r:=‖x-B‖) (by linarith [tri x A B])]
  have w (v) : inner ℝ a v≤ m*‖v‖ := (real_inner_le_norm _ _).trans (by gcongr)
  have N : ‖a+b+c+d‖^2≤ m^2+‖b‖^2+‖c‖^2+‖d‖^2+2*m*(‖b‖+‖c‖+‖d‖) := by
    simp only [norm_add_sq_real,inner_add_left]
    --> ⊢ ‖a‖ ^ 2 + 2 * inner ℝ a b + ‖b‖ ^ 2 + 2 * (inner ℝ a c + inner ℝ b c) + ‖c‖ ^ 2 + 2 * (inner ℝ a d + inner ℝ b d + inner ℝ c d) + ‖d‖ ^ 2 ≤ …
    linarith [w b,w c,w d,z g1 nb nc,z g2 nb nd,z g3 nc nd,pow_le_pow_left₀ (norm_nonneg _) l 2]
  rw [nb,nc,nd,ns] at N
  --> N : (a + b + c + d).ofLp 0 ^ 2 + (a + b + c + d).ofLp 1 ^ 2 + (a + b + c + d).ofLp 2 ^ 2 ≤ m ^ 2 + gf ‖x - c1‖ ^ 2 + gf ‖x - c2‖ ^ 2 + gf ‖x - c3‖ ^ 2 + 2 * m * (gf ‖x - c1‖ + gf ‖x - c2‖ + gf ‖x - c3‖)
  simp only [Le o.1,QQ,Q,PiLp.add_apply] at C N
  --> N : (a.ofLp 0 + b.ofLp 0 + c.ofLp 0 + d.ofLp 0) ^ 2 + (a.ofLp 1 + b.ofLp 1 + c.ofLp 1 + d.ofLp 1) ^ 2 + (a.ofLp 2 + b.ofLp 2 + c.ofLp 2 + d.ofLp 2) ^ 2 ≤ …
  --> C : -10.033 ≤ fd ‖x - c0‖ / 2 + ff ‖x - c0‖ / ‖x - c0‖ - 5 * ‖x - c0‖⁻¹ - m ^ 2 / 2 - (‖x - c1‖⁻¹ - gd ‖x - c1‖ / 2 - gf ‖x - c1‖ / ‖x - c1‖ + gf ‖x - c1‖ ^ 2 / 2 + m * gf ‖x - c1‖ + (‖x - c2‖⁻¹ - gd ‖x - c2‖ / 2 - gf ‖x - c2‖ / ‖x - c2‖ + gf ‖x - c2‖ ^ 2 / 2 + m * gf ‖x - c2‖) + (‖x - c3‖⁻¹ - gd ‖x - c3‖ / 2 - gf ‖x - c3‖ / ‖x - c3‖ + gf ‖x - c3‖ ^ 2 / 2 + m * gf ‖x - c3‖)) + UU (x - c0)
  simp only [JJ,Finset.sum_add_distrib,ea,eb,ec,ed]
  --> ⊢ … + -2⁻¹ * ((fd ‖x - c0‖ + 2 * (ff ‖x - c0‖ / ‖x - c0‖)) * p ^ 2 + 2 * p * ∑ x, a.ofLp x * q x + ((gd ‖x - c1‖ + 2 * (gf ‖x - c1‖ / ‖x - c1‖)) * p ^ 2 + 2 * p * ∑ x, b.ofLp x * q x) + ((gd ‖x - c2‖ + 2 * (gf ‖x - c2‖ / ‖x - c2‖)) * p ^ 2 + 2 * p * ∑ x, c.ofLp x * q x) + ((gd ‖x - c3‖ + 2 * (gf ‖x - c3‖ / ‖x - c3‖)) * p ^ 2 + 2 * p * ∑ x, d.ofLp x * q x)) ≤ ∑ k, 2⁻¹ * q k ^ 2
  simp only [Fin.sum_univ_three,VN]
  --> ⊢ (-10.033 + (5 * ‖x - c0‖⁻¹ + ‖x - c1‖⁻¹ + ‖x - c2‖⁻¹ + ‖x - c3‖⁻¹) - UU (x - c0)) * p ^ 2 + -2⁻¹ * (… + 2 * p * (a.ofLp 0 * q 0 + a.ofLp 1 * q 1 + a.ofLp 2 * q 2) + (… + 2 * p * (b.ofLp 0 * q 0 + b.ofLp 1 * q 1 + b.ofLp 2 * q 2)) + (… + 2 * p * (c.ofLp 0 * q 0 + c.ofLp 1 * q 1 + c.ofLp 2 * q 2)) + (… + 2 * p * (d.ofLp 0 * q 0 + d.ofLp 1 * q 1 + d.ofLp 2 * q 2))) ≤ 2⁻¹ * q 0 ^ 2 + 2⁻¹ * q 1 ^ 2 + 2⁻¹ * q 2 ^ 2
  have s (k) := sq_nonneg (q k+p*(a k+b k+c k+d k))
  --> s : ∀ (k : Fin 3), 0 ≤ (q k + p * (a.ofLp k + b.ofLp k + c.ofLp k + d.ofLp k)) ^ 2
  linarith [s 0,s 1,s 2,mul_le_mul_of_nonneg_right N (sq_nonneg p),mul_le_mul_of_nonneg_right C (sq_nonneg p)]
def KK (x y : Space) := A*uu ‖x‖*uu ‖y‖+B*(uu ‖x‖^3-uu ‖x‖/2)*(uu ‖y‖^3-uu ‖y‖/2)+46.656*uu ‖x‖^3*uu ‖y‖^3*(x 0*y 0+x 1*y 1+x 2*y 2)
lemma Ke (x y) : KK x y=1.5*(3.6*uu ‖x‖*uu ‖y‖)-(3.6*uu ‖x‖*uu ‖y‖)^3*‖x-y‖^2/2 := by
  have e (r) : uu r^2*(1+8.16*r^2)=1 := by rw [uu,div_pow,sq_sqrt (by positivity)];/-> ⊢ 1 ^ 2 / (1 + 8.16 * r ^ 2) * (1 + 8.16 * r ^ 2) = 1 -/ field_simp
  have a := e ‖x‖;have b := e ‖y‖
  --> a : uu ‖x‖ ^ 2 * (1 + 8.16 * ‖x‖ ^ 2) = 1;  b : uu ‖y‖ ^ 2 * (1 + 8.16 * ‖y‖ ^ 2) = 1
  simp only [ns,KK,A,B,PiLp.sub_apply] at a b ⊢
  --> a : uu ‖x‖ ^ 2 * (1 + 8.16 * (x.ofLp 0 ^ 2 + x.ofLp 1 ^ 2 + x.ofLp 2 ^ 2)) = 1
  --> b : uu ‖y‖ ^ 2 * (1 + 8.16 * (y.ofLp 0 ^ 2 + y.ofLp 1 ^ 2 + y.ofLp 2 ^ 2)) = 1
  --> ⊢ (5.4 - 46.656 / 32.64) * uu ‖x‖ * uu ‖y‖ + 46.656 / 8.16 * (uu ‖x‖ ^ 3 - uu ‖x‖ / 2) * (uu ‖y‖ ^ 3 - uu ‖y‖ / 2) + 46.656 * uu ‖x‖ ^ 3 * uu ‖y‖ ^ 3 * (x.ofLp 0 * y.ofLp 0 + x.ofLp 1 * y.ofLp 1 + x.ofLp 2 * y.ofLp 2) = 1.5 * (3.6 * uu ‖x‖ * uu ‖y‖) - (3.6 * uu ‖x‖ * uu ‖y‖) ^ 3 * ((x.ofLp 0 - y.ofLp 0) ^ 2 + (x.ofLp 1 - y.ofLp 1) ^ 2 + (x.ofLp 2 - y.ofLp 2) ^ 2) / 2
  norm_num at a b ⊢
  --> a : uu ‖x‖ ^ 2 * (1 + 204 / 25 * (x.ofLp 0 ^ 2 + x.ofLp 1 ^ 2 + x.ofLp 2 ^ 2)) = 1
  --> b : uu ‖y‖ ^ 2 * (1 + 204 / 25 * (y.ofLp 0 ^ 2 + y.ofLp 1 ^ 2 + y.ofLp 2 ^ 2)) = 1
  --> ⊢ 135 / 34 * uu ‖x‖ * uu ‖y‖ + 486 / 85 * (uu ‖x‖ ^ 3 - uu ‖x‖ / 2) * (uu ‖y‖ ^ 3 - uu ‖y‖ / 2) + 5832 / 125 * uu ‖x‖ ^ 3 * uu ‖y‖ ^ 3 * … = 3 / 2 * (18 / 5 * uu ‖x‖ * uu ‖y‖) - (18 / 5 * uu ‖x‖ * uu ‖y‖) ^ 3 * … / 2
  linear_combination (46656/16320)*(uu ‖x‖*uu ‖y‖^3*a+uu ‖y‖*uu ‖x‖^3*b)
lemma Kl {x y} (p : 0<‖x-y‖) : KK x y≤‖x-y‖⁻¹ := by
  have h : 0≤3.6*uu ‖x‖*uu ‖y‖ := by unfold uu;/-> ⊢ 0 ≤ 3.6 * (1 / √(1 + 8.16 * ‖x‖ ^ 2)) * (1 / √(1 + 8.16 * ‖y‖ ^ 2)) -/ positivity
  rw [Ke,← one_div,le_div_iff₀ p]
  --> ⊢ (1.5 * (3.6 * uu ‖x‖ * uu ‖y‖) - (3.6 * uu ‖x‖ * uu ‖y‖) ^ 3 * ‖x - y‖ ^ 2 / 2) * ‖x - y‖ ≤ 1
  generalize 3.6*uu ‖x‖*uu ‖y‖=w at *
  --> w : ℝ;  h : 0 ≤ w  ⊢ (1.5 * w - w ^ 3 * ‖x - y‖ ^ 2 / 2) * ‖x - y‖ ≤ 1
  have : 0≤(w*‖x-y‖-1)^2*(w*‖x-y‖+2) := by positivity
  linarith
lemma Ks (x : X) : ∑ i,UU (x i)≤∑ i,∑ j ∈ Finset.Iio i,KK (x i) (x j) := by
  have d (i) := Ke (x i) (x i)
  --> d : ∀ (i : Fin 5), KK (x i) (x i) = 1.5 * (3.6 * uu ‖x i‖ * uu ‖x i‖) - (3.6 * uu ‖x i‖ * uu ‖x i‖) ^ 3 * ‖x i - x i‖ ^ 2 / 2
  have a := sq_nonneg (∑ i,uu ‖x i‖-3.317)
  --> a : 0 ≤ (∑ i, uu ‖x i‖ - 3.317) ^ 2
  have b := sq_nonneg (∑ i,(uu ‖x i‖^3-uu ‖x i‖/2)-0.23)
  --> b : 0 ≤ (∑ i, (uu ‖x i‖ ^ 3 - uu ‖x i‖ / 2) - 0.23) ^ 2
  have c (k) := sq_nonneg (∑ i,uu ‖x i‖^3*x i k)
  --> c : ∀ (k : Fin 3), 0 ≤ (∑ i, uu ‖x i‖ ^ 3 * (x i).ofLp k) ^ 2
  have eA : A=135/34 := by norm_num [A]
  have eB : B=486/85 := by norm_num [B]
  simp only [← Finset.filter_gt_eq_Iio,Finset.sum_filter,Fin.sum_univ_five,Fin.reduceLT,if_true,if_false,sub_self,norm_zero,KK,UU,um,eA,eB] at a b c d ⊢
  --> a : 0 ≤ (uu ‖x 0‖ + uu ‖x 1‖ + uu ‖x 2‖ + uu ‖x 3‖ + uu ‖x 4‖ - 3.317) ^ 2
  --> b : 0 ≤ (uu ‖x 0‖ ^ 3 - uu ‖x 0‖ / 2 + (uu ‖x 1‖ ^ 3 - uu ‖x 1‖ / 2) + (uu ‖x 2‖ ^ 3 - uu ‖x 2‖ / 2) + (uu ‖x 3‖ ^ 3 - uu ‖x 3‖ / 2) + (uu ‖x 4‖ ^ 3 - uu ‖x 4‖ / 2) - 0.23) ^ 2
  --> c : ∀ (k : Fin 3), 0 ≤ (uu ‖x 0‖ ^ 3 * (x 0).ofLp k + uu ‖x 1‖ ^ 3 * (x 1).ofLp k + uu ‖x 2‖ ^ 3 * (x 2).ofLp k + uu ‖x 3‖ ^ 3 * (x 3).ofLp k + uu ‖x 4‖ ^ 3 * (x 4).ofLp k) ^ 2
  --> d : ∀ (i : Fin 5), 135 / 34 * uu ‖x i‖ * uu ‖x i‖ + 486 / 85 * (uu ‖x i‖ ^ 3 - uu ‖x i‖ / 2) * (uu ‖x i‖ ^ 3 - uu ‖x i‖ / 2) + 46.656 * uu ‖x i‖ ^ 3 * uu ‖x i‖ ^ 3 * ((x i).ofLp 0 * (x i).ofLp 0 + (x i).ofLp 1 * (x i).ofLp 1 + (x i).ofLp 2 * (x i).ofLp 2) = 1.5 * (3.6 * uu ‖x i‖ * uu ‖x i‖) - (3.6 * uu ‖x i‖ * uu ‖x i‖) ^ 3 * 0 ^ 2 / 2
  --> ⊢ (long)
  linarith [d 0,d 1,d 2,d 3,d 4,c 0,c 1,c 2]
lemma lower (F : Facts) {f} (h : M.IsState f) : NR-50.165≤M.energy f := by
  obtain ⟨c,s,-,n⟩ := h
  --> c : ContDiff ℝ (↑⊤) f;  s : HasCompactSupport f;  n : ∫ (x : Fin 5 → Space), f x ^ 2 = 1
  have j (i k) : H (fun x : X => JJ (x i) k (f x) (fderiv ℝ f x (ee i k))) (0+0+0+0) := (((ibp c s Rf c0 i k).add (ibp c s Rg c1 i k)).add (ibp c s Rg c2 i k)).add (ibp c s Rg c3 i k)
  have I := ((H.mk (iS c s) n).m (NR-50.165)).add (Hs .univ fun i _ => (Hs .univ fun k _ => j i k).m (-2⁻¹))
  --> I : H (fun x => (NR - 50.165) * f x ^ 2 + ∑ i, -2⁻¹ * ∑ i_1, JJ (x i) i_1 (f x) ((fderiv ℝ f x) (ee i i_1))) ((NR - 50.165) * 1 + ∑ i, -2⁻¹ * ∑ i, (0 + 0 + 0 + 0))
  refine le_trans (by rw [I.e];simp) (integral_mono_ae I.i (HE c s).i ?_)
  --> ⊢ (fun x => (NR - 50.165) * f x ^ 2 + ∑ i, -2⁻¹ * ∑ i_1, JJ (x i) i_1 (f x) ((fderiv ℝ f x) (ee i i_1))) ≤ᵐ[volume] fun x => kinetic M.mass f x + M.potential x * f x ^ 2
  filter_upwards [ae_all_iff.2 fun i => (aeN i c0).and ((aeN i c1).and ((aeN i c2).and (aeN i c3))),ae_all_iff.2 fun i => ae_all_iff.2 (aeE i)] with x o e
  --> x : Fin 5 → Space
  --> o : ∀ (i : Fin 5), 0 < ‖x i - c0‖ ∧ 0 < ‖x i - c1‖ ∧ 0 < ‖x i - c2‖ ∧ 0 < ‖x i - c3‖
  --> e : ∀ (i i_1 : Fin 5), i ≠ i_1 → 0 < ‖x i - x i_1‖
  --> ⊢ (NR - 50.165) * f x ^ 2 + ∑ i, -2⁻¹ * ∑ i_1, JJ (x i) i_1 (f x) ((fderiv ℝ f x) (ee i i_1)) ≤ kinetic M.mass f x + M.potential x * f x ^ 2
  have a := Finset.sum_le_sum (s:=.univ) fun i _ => oneb F (o i) (f x) fun k => fderiv ℝ f x (ee i k)
  --> a : ∑ i, ((-10.033 + VN (x i) - UU (x i - c0)) * f x ^ 2 + -2⁻¹ * ∑ k, JJ (x i) k (f x) ((fderiv ℝ f x) (ee i k))) ≤ ∑ i, ∑ k, 2⁻¹ * (fderiv ℝ f x) (ee i k) ^ 2
  have b : ∑ i,UU (x i-c0)≤∑ i,∑ j ∈ Finset.Iio i,‖x i-x j‖⁻¹ := (Ks _).trans (Finset.sum_le_sum fun i _ => Finset.sum_le_sum fun j m => by
    --> i : Fin 5;  x✝ : i ∈ Finset.univ;  j : Fin 5;  m : j ∈ Finset.Iio i
    --> ⊢ KK (x i - c0) (x j - c0) ≤ ‖x i - x j‖⁻¹
    have := @Kl (x i-c0) (x j-c0)
    --> this : 0 < ‖x i - c0 - (x j - c0)‖ → KK (x i - c0) (x j - c0) ≤ ‖x i - c0 - (x j - c0)‖⁻¹
    rw [sub_sub_sub_cancel_right] at this
    --> this : 0 < ‖x i - x j‖ → KK (x i - c0) (x j - c0) ≤ ‖x i - x j‖⁻¹
    exact this (e i j (Finset.mem_Iio.1 m).ne'))
  rw [kin,pot]
  --> ⊢ … ≤ ∑ i, ∑ k, 2⁻¹ * (fderiv ℝ f x) (ee i k) ^ 2 + (∑ i, (∑ j < i, ‖x i - x j‖⁻¹ - VN (x i)) + NR) * f x ^ 2
  simp only [Finset.sum_add_distrib,Finset.sum_sub_distrib,← Finset.sum_mul,Fin.sum_const,nsmul_eq_mul,Nat.cast_ofNat] at a ⊢
  --> a : (5 * -10.033 + ∑ x_1, VN (x x_1) - ∑ x_1, UU (x x_1 - c0)) * f x ^ 2 + ∑ x_1, -2⁻¹ * ∑ k, JJ (x x_1) k (f x) ((fderiv ℝ f x) (ee x_1 k)) ≤ …
  --> ⊢ … ≤ … + (∑ x_1, ∑ j < x_1, ‖x x_1 - x j‖⁻¹ - ∑ x_1, VN (x x_1) + NR) * f x ^ 2
  linarith [mul_le_mul_of_nonneg_right b (sq_nonneg (f x))]
theorem main : Facts → Claim (-43.42308) ∧ ¬Claim (-24.06925) := by
  intro F
  --> F : Facts
  have l : ∀ e ∈ M.energy '' {f | M.IsState f},NR-50.165≤e := by rintro _ ⟨f,h,rfl⟩;/-> f : (Fin 5 → Space) → ℝ;  h : f ∈ {f | M.IsState f}  ⊢ NR - 50.165 ≤ M.energy f -/ exact lower F h
  have u := upper F.1 F.2.1 ⟨_,l⟩
  --> u : quantity ≤ en / tS + NR
  obtain ⟨a,b,-⟩ := geo
  --> a : 6.74192 ≤ NR;  b : NR ≤ 6.74194
  have : NR-50.165≤quantity := Real.le_sInf l (by linarith)
  have := F.2.2.1
  --> this : en / tS < -30.81119
  unfold Claim;/-> ⊢ -43.42308 ≤ quantity ∧ ¬-24.06925 ≤ quantity -/ constructor <;> linarith
```
